# The pass of BeH + Be → Be + BeH: bounds proved in Lean

## Problem

I want rigorous lower and upper bounds on the total energy, in hartree, at the top of the lowest collinear path for the reaction BeH + Be → Be + BeH. The nuclei stay on a line in the order Be, H, Be, while the two distances between neighbours change continuously from (2.5, 5.5) to (5.5, 2.5) bohr. The quantity is the infimum, over such paths, of the highest ground-state energy on the path. The Hamiltonian is the nonrelativistic Coulomb one, with point nuclei clamped at each geometry, and the energy includes their repulsion.

## Result

The exact value is between -31.0082 and -29.66969999. The bounds differ by 4.3% of the size of the lower one.

## The claim in Lean 4

```lean
import Mathlib

open MeasureTheory

abbrev Space := EuclideanSpace ℝ (Fin 3)

/-- `N` quantum particles: their masses, their potential energy, and a condition on their wave function. -/
structure Particles (N : ℕ) where
  mass : Fin N → ℝ
  potential : (Fin N → Space) → ℝ
  Allowed : ((Fin N → Space) → ℝ) → Prop

def Particles.IsState {N : ℕ} (S : Particles N) (ψ : (Fin N → Space) → ℝ) : Prop :=
  ContDiff ℝ (⊤ : ℕ∞) ψ ∧ HasCompactSupport ψ ∧ S.Allowed ψ ∧ ∫ x, ψ x ^ 2 = 1

noncomputable def kinetic {N : ℕ} (mass : Fin N → ℝ) (ψ : (Fin N → Space) → ℝ)
    (x : Fin N → Space) : ℝ :=
  ∑ i, ∑ k, fderiv ℝ ψ x (Pi.single i (EuclideanSpace.single k 1)) ^ 2 / (2 * mass i)

noncomputable def Particles.energy {N : ℕ} (S : Particles N) (ψ : (Fin N → Space) → ℝ) : ℝ :=
  ∫ x, (kinetic S.mass ψ x + S.potential x * ψ x ^ 2)

noncomputable def Particles.groundEnergy {N : ℕ} (S : Particles N) : ℝ :=
  sInf (S.energy '' {ψ | S.IsState ψ})

/-- The Pauli principle for electrons, of which the first `up` have spin up and the rest spin down. -/
def Pauli {N : ℕ} (up : ℕ) (ψ : (Fin N → Space) → ℝ) : Prop :=
  ∀ i j : Fin N, i ≠ j → (i.val < up ↔ j.val < up) → ∀ x, ψ (x ∘ Equiv.swap i j) = -ψ x

/-- The Coulomb energy of electrons at `x`, among nuclei given as (charge, position). -/
noncomputable def coulomb {N : ℕ} (nuclei : List (ℝ × Space)) (x : Fin N → Space) : ℝ :=
  ∑ i, ((∑ j ∈ Finset.Iio i, 1 / ‖x i - x j‖) - (nuclei.map fun n => n.1 / ‖x i - n.2‖).sum)

/-- The Coulomb repulsion of the nuclei, with each pair counted once. -/
noncomputable def nuclearRepulsion : List (ℝ × Space) → ℝ
  | [] => 0
  | n :: rest => (rest.map fun m => n.1 * m.1 / ‖n.2 - m.2‖).sum + nuclearRepulsion rest

/-- `N` electrons, `up` of them with spin up, among fixed nuclei. -/
noncomputable def molecule (N up : ℕ) (nuclei : List (ℝ × Space)) : Particles N where
  mass _ := 1
  potential x := coulomb nuclei x + nuclearRepulsion nuclei
  Allowed := Pauli up

/-- The same particles, with a further condition on their wave function. -/
def Particles.restrict {N : ℕ} (S : Particles N) (P : ((Fin N → Space) → ℝ) → Prop) : Particles N :=
  { S with Allowed := fun ψ => S.Allowed ψ ∧ P ψ }

/-- The same particles, with `V` added to their potential energy. -/
def Particles.perturb {N : ℕ} (S : Particles N) (V : (Fin N → Space) → ℝ) : Particles N :=
  { S with potential := fun x => S.potential x + V x }

/-- The energy levels, by the min-max principle. They are counted from 0, with multiplicity. -/
noncomputable def Particles.level {N : ℕ} (S : Particles N) (k : ℕ) : ℝ :=
  sInf {E | ∃ ψ : Fin (k + 1) → (Fin N → Space) → ℝ, ∀ c : Fin (k + 1) → ℝ, ∑ a, c a ^ 2 = 1 →
    S.IsState (∑ a, c a • ψ a) ∧ S.energy (∑ a, c a • ψ a) ≤ E}

noncomputable def mean {N : ℕ} (f ψ : (Fin N → Space) → ℝ) : ℝ :=
  ∫ x, f x * ψ x ^ 2

/-- The value of `A` in the ground state, or its least value if there are several: the lower limit of
`A ψ` as the energy of `ψ` tends to the lowest. -/
noncomputable def Particles.groundValue {N : ℕ} (S : Particles N) (A : ((Fin N → Space) → ℝ) → ℝ) : ℝ :=
  sSup {a | ∃ ε > 0, ∀ ψ, S.IsState ψ → S.energy ψ ≤ S.groundEnergy + ε → a ≤ A ψ}

/-- The least height that `f` must reach on a continuous path from `a` to `b` within `D`. -/
noncomputable def mountainPass {X : Type} [TopologicalSpace X] (f : X → ℝ) (D : Set X) (a b : X) : ℝ :=
  sInf {height | JoinedIn {x ∈ D | f x ≤ height} a b}

noncomputable def energyAt (r : ℝ × ℝ) : ℝ :=
  (molecule 9 5 [(4, !₂[0, 0, -r.1]), (1, !₂[0, 0, 0]), (4, !₂[0, 0, r.2])]).groundEnergy

noncomputable def quantity : ℝ :=
  mountainPass energyAt {r | 0 < r.1 ∧ 0 < r.2} (2.5, 5.5) (5.5, 2.5)

def Claim (bound : ℝ) : Prop :=
  bound ≤ quantity
```

## Numerical facts

These assertions were checked in ball arithmetic. The proof assumes them, as the proposition `Facts` about exact real numbers, with their definitions in the namespace `Numerics`. A body of `...` stands for an array in the certificate.

```python
LOWER = -31.0082
UPPER = -29.6697
bits = 112
def nx_() -> Nat: ...
nx = nx_()
def nu_() -> Nat: ...
nu = nu_()
def ng_() -> Nat: ...
ng = ng_()
def nf_() -> Nat: ...
nf = nf_()
def nt_() -> Nat: ...
nt = nt_()
def ne_() -> Nat: ...
ne = ne_()
def ns_() -> Nat: ...
ns = ns_()
def nc_() -> Nat: ...
nc = nc_()
def nl_() -> Nat: ...
nl = nl_()
def no_() -> Nat: ...
no = no_()
def nw_() -> Nat: ...
nw = nw_()
def nm_() -> Nat: ...
nm = nm_()
def nk_() -> Nat: ...
nk = nk_()
def cnt(i: Nat) -> Nat: ...
def tp(i: Nat) -> Nat: ...
def tq(i: Nat) -> Nat: ...
def sw(i: Nat) -> Nat: ...
def ph(i: Nat) -> Nat: ...
def gq(i: Nat, j: Nat) -> Nat: ...
def g1(i: Nat, j: Nat) -> Nat: ...
def g2(i: Nat, j: Nat) -> Nat: ...
def un(i: Nat) -> Nat: ...
def dc(i: Nat, j: Nat) -> Real: ...
def da(i: Nat, j: Nat) -> Real: ...
def dp(i: Nat, j: Nat, k: Nat) -> Real: ...
def xa(i: Nat) -> Real: ...
def xp(i: Nat, j: Nat) -> Real: ...
def uc(i: Nat) -> Real: ...
def ua(i: Nat) -> Real: ...
def ca(i: Nat) -> Real: ...
def cc(i: Nat) -> Real: ...
def cp(i: Nat, j: Nat) -> Real: ...
def kc(i: Nat) -> Real: ...
def ka(i: Nat) -> Real: ...
def k0() -> Real: ...
def mu() -> Real: ...
def lam() -> Real: ...
def kk() -> Real: ...
def eta(i: Nat) -> Real: ...
def ud(i: Nat) -> Real: ...
def wo(i: Nat) -> Real: ...
def wa(i: Nat) -> Real: ...
def oc(i: Nat) -> Real: ...
def oa(i: Nat) -> Real: ...
def dl() -> Real: ...
def rq(i: Nat, j: Nat, k: Nat) -> Real: ...
def rb(i: Nat, j: Nat, k: Nat) -> Real: ...
def e0(i: Nat, j: Nat) -> Real: ...
def gb(i: Nat, j: Nat) -> Real: ...
def gt(i: Nat) -> Real: ...
def po(i: Nat, j: Nat) -> Real: ...
def pn(i: Nat) -> Real: ...
def rg(i: Nat) -> Real: ...
def rdg(i: Nat) -> Real: ...
def Xi(i: Nat, j: Nat) -> Real: ...
def Up(i: Nat, j: Nat) -> Real: ...
def vl(a: Real) -> Real:
    t = pi/a
    return t*sqrt(t)
vpi = vl(pi**2)
def ds(x: Real, y: Real, z: Real) -> Real:
    return x*x+y*y+z*z
def ovl(a: Real, b: Real, d: Real) -> Real:
    return exp(-(a*b/(a+b))*d)*vl(a+b)
def nz(n: Nat) -> Real:
    return -2.5 if n == 0 else (0 if n == 1 else 5.5)
def nZ(n: Nat) -> Real:
    return 1 if n == 1 else 4
def npos(n: Nat, k: Nat) -> Real:
    return nz(n) if k == 2 else 0
def grid(s: Real, d: Real, i: Nat) -> Real:
    return s*(exp(d*i)-1)
def lo(c: Real, a: Real, r: Real, s: Real, t: Nat) -> Real:
    return c*exp(-a*(r*r)) if c <= 0 else (0 if t == 0 else c*exp(-a*(s*s)))
assert all(0 < xa(i) for i in range(nx)) and all(0 < ua(i) and un(i) < 3 for i in range(nu)) and all(0 < ca(i) and 0 <= cc(i) for i in range(ng))
assert all(0 < wa(k) and 0 <= wo(k) and all(0 < rb(k,n,l) for n in range(3) for l in range(3)) for k in range(nw))
assert 0 < mu() and 0 < lam() and all(0 <= eta(n) for n in range(3)) and lam()+lam()*kk()+8*sum(eta(n) for n in range(3)) <= 1
@table(nw)
def wc(k: Nat) -> Real:
    return wo(k)*vl(2*wa(k)+2*wa(k))
@table(nw,3,3)
def vc(k: Nat, n: Nat, l: Nat) -> Real:
    return wo(k)*rq(k,n,l)*vl(rb(k,n,l)+2*wa(k))
@table(nw,3,3)
def va(k: Nat, n: Nat, l: Nat) -> Real:
    return rb(k,n,l)*(2*wa(k))/(rb(k,n,l)+2*wa(k))
def ww(r: Real) -> Real:
    return sum(wc(k)*exp(-wa(k)*r**2) for k in range(nw))
def om(r: Real) -> Real:
    return sum(oc(k)*exp(-oa(k)*r**2) for k in range(nm))
assert all(oc(k)*oa(k) <= 0 for k in range(nm)) and 0 < om(0) and all((ww(grid(0.01,0.00002,i))+1/om(min(grid(0.01,0.00002,i),20))-dl())*grid(0.01,0.00002,i+1) <= (0 if 600000-i == 0 else 1) for i in range(600001))
def ulo(n: Nat, r: Real, s: Real, t: Nat) -> Real:
    v = ud(n)+sum(lo(uc(j),ua(j),r,s,t) if un(j) == n else 0 for j in range(nu))+sum(lo(vc(k,n,l),va(k,n,l),r,s,t) for k in range(nw) for l in range(3))
    return min(v, v*r+(0 if t == 0 else eta(n)/s)-nZ(n))
assert all(0 <= ulo(n,grid(0.0001,0.00002,i),grid(0.0001,0.00002,i+1),1200000-i) for i in range(1200001) for n in range(3))
def klo(r: Real, s: Real, t: Nat) -> Real:
    return (k0()+sum(lo(kc(j),ka(j),r,s,t) for j in range(nk)))*(2*r**2+mu())
assert all(0 <= ka(j) for j in range(nk)) and all(1 <= klo(grid(0.1,0.00001,i),grid(0.1,0.00001,i+1),1400000-i) for i in range(1400001))
@table(2,ng+nu)
def bc(m: Nat, j: Nat) -> Real:
    return (cc(j) if j < ng else -uc(j-ng)) if m == 0 else (-(cc(j)/ca(j)) if j < ng else 0)
@table(ng+nu)
def ba(j: Nat) -> Real:
    return ca(j) if j < ng else ua(j-ng)
@table(ng+nu,3)
def bp(j: Nat, k: Nat) -> Real:
    return cp(j,k) if j < ng else npos(un(j-ng),k)
def box(m: Nat, x: Real, y: Real, z: Real, p: Real, q: Real, r: Real) -> Real:
    @table(ng+nu)
    def g(j: Nat) -> Real:
        return bc(m,j)*exp(-ba(j)*ds(x-bp(j,0),y-bp(j,1),z-bp(j,2)))
    def e(L: Real) -> Real:
        return exp(L)-L
    h = ds(p,q,r)
    def sl(k: Nat, c: Real) -> Real:
        return abs(sum(g(j)*ba(j)*(bp(j,k)-c) for j in range(ng+nu)))
    return sum(g(j)*(1-ba(j)*h if 0 <= bc(m,j) else e(2*ba(j)*(abs(bp(j,0)-x)*p+abs(bp(j,1)-y)*q+abs(bp(j,2)-z)*r))) for j in range(ng+nu))-2*(sl(0,x)*p+sl(1,y)*q+sl(2,z)*r)
def b0(m: Nat) -> Real:
    return lam()*kk()*(mu() if m == 0 else 1)
def tree(d: Nat, m: Nat, x: Real, y: Real, z: Real, p: Real, q: Real, r: Real) -> Nat:
    return 1 if d == 0 else (0 if 0 <= b0(m)+box(m,x,y,z,p,q,r) else (tree(d-1,m,x-p/2,y,z,p/2,q,r)+tree(d-1,m,x+p/2,y,z,p/2,q,r) if d%3 == 0 else (tree(d-1,m,x,y-q/2,z,p,q/2,r)+tree(d-1,m,x,y+q/2,z,p,q/2,r) if d%3 == 1 else tree(d-1,m,x,y,z-r/2,p,q,r/2)+tree(d-1,m,x,y,z+r/2,p,q,r/2))))
assert all(0 < ba(j) and all(abs(bp(j,k)) <= 24 for k in range(3)) for j in range(ng+nu)) and all(0 <= b0(m)+sum(lo(bc(m,j),ba(j),1000,0,0) for j in range(ng+nu)) for m in range(2)) and all(tree(150,i//4,512 if i%2 == 0 else -512,512 if i//2%2 == 0 else -512,0,512,512,1024) == 0 for i in range(8))
@table(nf)
def fn(i: Nat) -> Nat:
    return nu if i < nx else (1 if i < nx+nx+ng else cnt(i))
def fa(i: Nat, k: Nat) -> Real:
    return ua(k)+xa(i) if i < nx else (xa(i-nx) if i < nx+nx else (ca(i-(nx+nx)) if i < nx+nx+ng else da(i,k)))
@table(nf,nu,3)
def fp(i: Nat, k: Nat, c: Nat) -> Real:
    return (ua(k)*npos(un(k),c)+xa(i)*xp(i,c))/(ua(k)+xa(i)) if i < nx else (xp(i-nx,c) if i < nx+nx else (cp(i-(nx+nx),c) if i < nx+nx+ng else dp(i,k,c)))
@table(nf,nu)
def fc(i: Nat, k: Nat) -> Real:
    return uc(k)*exp(-(ua(k)*xa(i)/(ua(k)+xa(i)))*ds(xp(i,0)-npos(un(k),0),xp(i,1)-npos(un(k),1),xp(i,2)-npos(un(k),2))) if i < nx else (1 if i < nx+nx+ng else dc(i,k))
def fd(i: Nat, k: Nat, j: Nat, l: Nat) -> Real:
    return ds(fp(j,l,0)-fp(i,k,0),fp(j,l,1)-fp(i,k,1),fp(j,l,2)-fp(i,k,2))
assert nx+nx+ng <= nf and all(0 < fa(i,k) for i in range(nf) for k in range(fn(i)))
@table(nf,nf)
def S(i: Nat, j: Nat) -> Real:
    return sum(fc(i,k)*sum(fc(j,l)*ovl(fa(i,k),fa(j,l),fd(i,k,j,l)) for l in range(fn(j))) for k in range(fn(i)))
assert all(tp(s) < nf and tq(s) < nf and sw(s) < nt and sw(sw(s)) == s and tp(sw(s)) == tq(s) and tq(sw(s)) == tp(s) for s in range(nt))
assert all(ph(g) < nf and S(ph(g),ph(g)) < 1 and all(gq(g,l) < nf and g1(g,l) < nt and g2(g,l) < nt and tp(g1(g,l)) == gq(g,l) and tq(g1(g,l)) == ph(g) and tp(g2(g,l)) == ph(g) and tq(g2(g,l)) == gq(g,l) for l in range(nl)) for g in range(nc))
def bn(g: Nat, t: Real) -> Real:
    return sum(gb(g,k)*sum(gb(g,l)*S(gq(g,k),gq(g,l)) for l in range(nl)) for k in range(nl))+2*t*sum(gb(g,k)*S(gq(g,k),ph(g)) for k in range(nl))+t*t*S(ph(g),ph(g))
assert all(0 < bn(g,0) and 0 < bn(g,gt(g)) for g in range(nc)) and all(sum(po(o,i)*sum(po(o,j)*S(i,j) for j in range(nf)) for i in range(nf)) < pn(o) for o in range(no))
def fk(i: Nat, k: Nat, j: Nat, l: Nat) -> Real:
    return exp(-(fa(i,k)*fa(j,l)/(fa(i,k)+fa(j,l)))*fd(i,k,j,l))
def fm(i: Nat, k: Nat, j: Nat, l: Nat, c: Nat) -> Real:
    return (fa(i,k)*fp(i,k,c)+fa(j,l)*fp(j,l,c))/(fa(i,k)+fa(j,l))
def wp(p: Real, q: Real, d: Real) -> Real:
    return sum(oc(m)*(vl(q+oa(m))*ovl(p,q*oa(m)/(q+oa(m)),d)) for m in range(nm))
def wq(p: Real, q: Real, b: Real) -> Real:
    return min(q+b,p+q*b/(q+b))
assert all(0 < wq(fa(tp(s),a)+fa(tp(t),b),fa(tq(s),c)+fa(tq(t),d),oa(m)) for s in range(nt) for t in range(nt) for a in range(fn(tp(s))) for b in range(fn(tp(t))) for c in range(fn(tq(s))) for d in range(fn(tq(t))) for m in range(nm))
@table(nt,nt)
def W(s: Nat, t: Nat) -> Real:
    return sum(fc(tp(s),a)*fc(tp(t),b)*fk(tp(s),a,tp(t),b)*(fc(tq(s),c)*fc(tq(t),d)*fk(tq(s),c,tq(t),d))*wp(fa(tp(s),a)+fa(tp(t),b),fa(tq(s),c)+fa(tq(t),d),ds(fm(tq(s),c,tq(t),d,0)-fm(tp(s),a,tp(t),b,0),fm(tq(s),c,tq(t),d,1)-fm(tp(s),a,tp(t),b,1),fm(tq(s),c,tq(t),d,2)-fm(tp(s),a,tp(t),b,2))) for a in range(fn(tp(s))) for b in range(fn(tp(t))) for c in range(fn(tq(s))) for d in range(fn(tq(t))))
@table(nt,nt)
def W1(s: Nat, t: Nat) -> Real:
    return W(s,t)+(2*rdg(s) if s == t else 0)
@table(ne,nt)
def ec(k: Nat, s: Nat) -> Real:
    return e0(k,s)+(1 if k < ns else -1)*e0(k,sw(s))
@table(ne,nt)
def EW(k: Nat, j: Nat) -> Real:
    return sum(ec(k,s)*W1(s,j) for s in range(nt))
@table(nc,nt)
def Z1(g: Nat, j: Nat) -> Real:
    return sum(gb(g,l)*W1(g1(g,l),j) for l in range(nl))
@table(nc,nt)
def Z2(g: Nat, j: Nat) -> Real:
    return sum(gb(g,l)*W1(g2(g,l),j) for l in range(nl))
assert all(0 < rdg(s) for s in range(nt)) and psd(nt, lambda i,j: W(i,j)+(rdg(i) if i == j else 0)) and psd(nt, lambda i,j: 2*W1(i,j)-W(i,j)-2*sum(EW(k,i)*EW(k,j) for k in range(ne))+sum(Z1(g,i)*Z1(g,j)+Z2(g,i)*Z2(g,j) for g in range(nc)))
@table(nt,nt)
def Zm(s: Nat, t: Nat) -> Real:
    return sum((2.0 if k < ns else 6.0)*(ec(k,s)*ec(k,t)*S(tq(s),tq(t))) for k in range(ne))
def slf(k: Nat) -> Real:
    return sum(rq(k,n,l)*sum(rq(k,m,j)*ovl(rb(k,n,l),rb(k,m,j),ds(npos(m,0)-npos(n,0),npos(m,1)-npos(n,1),npos(m,2)-npos(n,2))) for m in range(3) for j in range(3)) for n in range(3) for l in range(3))
assert LOWER <= show(3.6+4/5.5-9*((lam()+lam()*kk())*mu()+sum(ud(n) for n in range(3)))-36*dl()-9/2*ww(0)-sum(wo(k)*slf(k) for k in range(nw))/2-2*sum(pn(o) for o in range(no))-sum(Zm(s,t)*S(tp(s),tp(t)) for s in range(nt) for t in range(nt)))
def ht(s: Real, d: Real) -> Real:
    t = 1/s
    return t*sqrt(t)*exp(d*t)
def hs(s: Real, d: Real) -> Real:
    return k0()*ht(s,d)+sum(kc(m)*ht(s+ka(m),d) for m in range(nk))
@table(nf,nf)
def G0(i: Nat, j: Nat) -> Real:
    return sum(fc(i,k)*sum(fc(j,l)*(vl(fa(i,k))*vl(fa(j,l))*vpi*hs(1/fa(i,k)+1/fa(j,l),-fd(i,k,j,l))) for l in range(fn(j))) for k in range(fn(i))) if j <= i else 0
@table(nf,nf)
def GG(i: Nat, j: Nat) -> Real:
    return G0(i,j) if j <= i else G0(j,i)
@table(nf,nf)
def G1(a: Nat, j: Nat) -> Real:
    return GG(a,j)+(2*rg(a) if a == j else 0)
@table(nf,nf)
def Rr(j: Nat, a: Nat) -> Real:
    return (1.0 if a == j else 0)+sum(Up(a,b)*Xi(b,j) for b in range(nx))
@table(nf,nf)
def St(j: Nat, a: Nat) -> Real:
    return sum(S(a,nx+b)*Xi(b,j) for b in range(nx))
@table(nf,nf)
def Zr(j: Nat, a: Nat) -> Real:
    return 2*(G1(a,j)+kk()*St(j,a))-sum(GG(a,b)*Rr(j,b) for b in range(nf))
def kn(a: Real, b: Real, d: Real) -> Real:
    return a*b/(a+b)*(3-2*(a*b/(a+b))*d)*ovl(a,b,d)
@table(nx,nx)
def AX(a: Nat, b: Nat) -> Real:
    d = ds(xp(b,0)-xp(a,0),xp(b,1)-xp(a,1),xp(b,2)-xp(a,2))
    return kn(xa(a),xa(b),d)+mu()*ovl(xa(a),xa(b),d)
@table(nf,nx)
def Zx(j: Nat, a: Nat) -> Real:
    return St(j,a)-2*G1(a,j)-lam()*kk()*(1+kk())*sum(AX(a,b)*Xi(b,j) for b in range(nx))
@table(nf,ng)
def Zg(j: Nat, a: Nat) -> Real:
    return G1(nx+nx+a,j)-St(j,nx+nx+a)
@table(nf,ng)
def Zh(j: Nat, a: Nat) -> Real:
    return cc(a)/vl(ca(a))*Zg(j,a)
@table(nf,nt)
def Zn(j: Nat, s: Nat) -> Real:
    return sum(Zm(s,t)*G1(tp(t),j) for t in range(nt))
@table(nf,nc)
def Zb(j: Nat, g: Nat) -> Real:
    return sum(gb(g,l)*G1(gq(g,l),j) for l in range(nl))
@table(nf,nc)
def Zc(j: Nat, g: Nat) -> Real:
    return Zb(j,g)+gt(g)*G1(ph(g),j)
@table(nf,no)
def Zo(j: Nat, o: Nat) -> Real:
    return sum(po(o,a)*G1(a,j) for a in range(nf))
@table(nf,nf)
def MM(i: Nat, j: Nat) -> Real:
    return lam()*sum(Rr(i,a)*Zr(j,a) for a in range(nf))+sum(Xi(a,i)*Zx(j,a) for a in range(nx))-sum(Zg(i,a)*Zh(j,a) for a in range(ng))+sum(G1(tp(s),i)*Zn(j,s) for s in range(nt))-sum(Zb(i,g)*Zb(j,g)+Zc(i,g)*Zc(j,g) for g in range(nc))+sum(Zo(i,o)*Zo(j,o) for o in range(no))
assert all(0 < rg(i) for i in range(nf)) and psd(nf, lambda i,j: GG(i,j)+(rg(i) if i == j else 0)) and psd(nf, lambda i,j: MM(i,j))
def nv_() -> Nat: ...
nv = nv_()
def nb_() -> Nat: ...
nb = nb_()
def nr_() -> Nat: ...
nr = nr_()
def nd_() -> Nat: ...
nd = nd_()
def nh_() -> Nat: ...
nh = nh_()
def oo(i: Nat, j: Nat) -> Nat: ...
def grp(i: Nat) -> Nat: ...
def ya(i: Nat, j: Nat) -> Real: ...
def yp(i: Nat, j: Nat, k: Nat) -> Real: ...
def yc(i: Nat, j: Nat, k: Nat) -> Real: ...
def yd(i: Nat, j: Nat) -> Real: ...
def yL(i: Nat) -> Real: ...
def yh(i: Nat) -> Real: ...
def yD(w: Nat, i: Nat, j: Nat) -> Real:
    return ds(yp(w,j,0)-yp(w,i,0),yp(w,j,1)-yp(w,i,1),yp(w,j,2)-yp(w,i,2))
@table(nv,nb,nb)
def yS(w: Nat, i: Nat, j: Nat) -> Real:
    return ovl(ya(w,i),ya(w,j),yD(w,i,j))
@table(nv,nr,nr)
def oS(w: Nat, a: Nat, b: Nat) -> Real:
    return sum(yc(w,a,i)*sum(yc(w,b,j)*yS(w,i,j) for j in range(nb)) for i in range(nb))
@table(nr+1,nv,nr,nr)
def GS(k: Nat, w: Nat, a: Nat, c: Nat) -> Real:
    return (1 if a == c else 0) if k == 0 else (GS(k-1,w,a,c) if a < k else GS(k-1,w,a,c)-sum(GS(k-1,w,a,i)*sum(GS(k-1,w,k-1,j)*oS(w,i,j) for j in range(nr)) for i in range(nr))/sum(GS(k-1,w,k-1,i)*sum(GS(k-1,w,k-1,j)*oS(w,i,j) for j in range(nr)) for i in range(nr))*GS(k-1,w,k-1,c))
@table(nr+1,nv,nr)
def GN(k: Nat, w: Nat, a: Nat) -> Real:
    return sum(GS(k,w,a,i)*sum(GS(k,w,a,j)*oS(w,i,j) for j in range(nr)) for i in range(nr))
@table(nv,nr,nb)
def yC(w: Nat, a: Nat, i: Nat) -> Real:
    return 1/sqrt(GN(nr,w,a))*sum(GS(nr,w,a,b)*yc(w,b,i) for b in range(nr))
@table(nv,nb,nb)
def yK(w: Nat, i: Nat, j: Nat) -> Real:
    return exp(-(ya(w,i)*ya(w,j)/(ya(w,i)+ya(w,j)))*yD(w,i,j))
@table(nv,nb,nb,3)
def yM(w: Nat, i: Nat, j: Nat, c: Nat) -> Real:
    return (ya(w,i)*yp(w,i,c)+ya(w,j)*yp(w,j,c))/(ya(w,i)+ya(w,j))
def ye(p: Real, q: Real, d: Real) -> Real:
    m = p*q/(p+q)
    return vl(p+q)*(2*pi/m*boys(0,m*d))
@table(nd,nd,9,9)
def same(d: Nat, e: Nat, i: Nat, j: Nat) -> Nat:
    return 1 if sum(0 if k == i or k == j or oo(d,k) == oo(e,k) else 1 for k in range(9)) == 0 else 0
def hf(i: Nat, j: Nat) -> Real:
    return 0.5 if i == j else 1
@table(nv)
def yW(w: Nat) -> Real:
    @table(nb,nb,nb,nb)
    def t0(i: Nat, j: Nat, k: Nat, l: Nat) -> Real:
        return hf(k,l)*(yK(w,i,j)*yK(w,k,l)*ye(ya(w,i)+ya(w,j),ya(w,k)+ya(w,l),ds(yM(w,k,l,0)-yM(w,i,j,0),yM(w,k,l,1)-yM(w,i,j,1),yM(w,k,l,2)-yM(w,i,j,2)))) if j <= i and l <= k else 0
    @table(nb,nb,nr,nb)
    def t1(i: Nat, j: Nat, d: Nat, k: Nat) -> Real:
        return sum(yC(w,d,l)*t0(i,j,k,l) for l in range(k+1)) if j <= i else 0
    @table(nr,nr,nb,nb)
    def t2(c: Nat, d: Nat, i: Nat, j: Nat) -> Real:
        return hf(i,j)*sum(yC(w,c,k)*t1(i,j,d,k)+yC(w,d,k)*t1(i,j,c,k) for k in range(nb)) if j <= i else 0
    @table(nr,nr,nr,nb)
    def t3(c: Nat, d: Nat, b: Nat, i: Nat) -> Real:
        return sum(yC(w,b,j)*t2(c,d,i,j) for j in range(i+1))
    def t4(a: Nat, b: Nat, c: Nat, d: Nat) -> Real:
        return sum(yC(w,a,i)*t3(c,d,b,i)+yC(w,b,i)*t3(c,d,a,i) for i in range(nb))
    return sum(sum(yd(w,d)*yd(w,e)*(t4(oo(d,i),oo(e,i),oo(d,j),oo(e,j))-(t4(oo(d,i),oo(e,j),oo(d,j),oo(e,i)) if i//5 == j//5 else 0) if same(d,e,i,j) == 1 else 0) for d in range(nd) for e in range(nd)) for i in range(9) for j in range(i))
@table(nv)
def yN(w: Nat) -> Real:
    return sum(yd(w,d)*yd(w,d) for d in range(nd))
@table(nv,nb,nb)
def yP(w: Nat, k: Nat, l: Nat) -> Real:
    return sum(yd(w,d)*yd(w,d)*(yC(w,oo(d,i),k)*yC(w,oo(d,i),l)) for i in range(9) for d in range(nd))
@table(nv)
def yT(w: Nat) -> Real:
    return sum(yP(w,i,j)*kn(ya(w,i),ya(w,j),yD(w,i,j)) for i in range(nb) for j in range(nb))/yN(w)
def att(c: Real, p: Real, x: Real, y: Real, z: Real, h: Real) -> Real:
    return min(c*boys(0,p*ds(x,y,abs(z)+h)),c*boys(0,p*ds(x,y,max(abs(z)-h,0))))
def yA(w: Nat, z: Real, h: Real) -> Real:
    return sum(att(yP(w,i,j)*yK(w,i,j)*(2*pi/(ya(w,i)+ya(w,j))),ya(w,i)+ya(w,j),yM(w,i,j,0),yM(w,i,j,1),z-yM(w,i,j,2),h) for i in range(nb) for j in range(nb))/yN(w)
@table(nv)
def yB(w: Nat) -> Real:
    return yW(w)/yN(w)-4*yA(w,0,0)-4*yA(w,1,0)+16
def yE(w: Nat, a: Real, b: Real) -> Real:
    v = yB(w)-yA(w,(a+b)/2,(b-a)/2)+4/a+4/(1-b)
    return max(yT(w)/yL(w)**2+v/yL(w),yT(w)/yL(w+1)**2+v/yL(w+1))
assert all(oo(d,i) < nr and grp(oo(d,i)) == i%5 for d in range(nd) for i in range(9)) and all(d == e or same(d,e,i,i) == 0 for d in range(nd) for e in range(nd) for i in range(9))
assert all(all(0 < ya(w,i) for i in range(nb)) and all(0 < GN(k,w,a) for k in range(nr+1) for a in range(nr)) and 0 < yN(w) and 0 <= yT(w) and 0 < yL(w+1) and yL(w+1) <= yL(w) and 0 < yh(w) and yh(w) < yh(w+1) and yh(w+1) < 1 for w in range(nv))
assert 0 < nv and 0 < nh and yL(0) == 8 and 16*yh(0) == 5 and 2*yh(nv) == 1 and all(yE(w,yh(w)+(yh(w+1)-yh(w))/nh*i,yh(w)+(yh(w+1)-yh(w))/nh*(i+1)) <= UPPER for w in range(nv) for i in range(nh))
```

## Proof

Comments that start with `-->` or `/->` are Lean's own output: what is new in the first goal and its hypotheses before the next tactic, apart from very long entries. In them, … is a subterm that hasn't changed since that goal or hypothesis was last shown.

```lean
section
open MeasureTheory Real Finset Filter Topology
noncomputable section
abbrev Sw := SchwartzMap Space ℝ
@[fun_prop] def Bd {X : Type} [MeasurableSpace X] (f : X → ℝ) : Prop := Measurable f ∧ ∃ C, ∀ x, |f x| ≤ C
section
variable {X : Type} [MeasurableSpace X] {f h : X → ℝ} {μ : Measure X}
@[fun_prop] lemma Bd.const (c : ℝ) : Bd (fun _ : X => c) := ⟨measurable_const, |c|, fun _ => le_rfl⟩
@[fun_prop] lemma Bd.mul (a : Bd f) (b : Bd h) : Bd (fun x => f x * h x) := by
  obtain ⟨a, C, c⟩ := a; obtain ⟨b, D, d⟩ := b
  exact ⟨a.mul b, C*D, fun x => by rw [abs_mul]; exact mul_le_mul (c x) (d x) (abs_nonneg _) ((abs_nonneg _).trans (c x))⟩
lemma bdS (u : Sw) {k : X → Space} (m : Measurable k := by fun_prop) : Bd (fun x => u (k x)) :=
  ⟨u.continuous.measurable.comp m, _, fun x => u.norm_le_seminorm ℝ _⟩
lemma Bd.int (b : Bd h) (a : Integrable f μ) : Integrable (fun x => f x * h x) μ := by
  obtain ⟨b, D, d⟩ := b
  exact a.mul_bdd b.aestronglyMeasurable (ae_of_all _ d)
def HI (μ : Measure X) (f : X → ℝ) (v : ℝ) : Prop := Integrable f μ ∧ ∫ x, f x ∂μ = v
variable {v w : ℝ}
lemma HI.of (a : Integrable f μ) : HI μ f (∫ x, f x ∂μ) := ⟨a, rfl⟩
lemma HI.add (a : HI μ f v) (b : HI μ h w) : HI μ (fun x => f x + h x) (v+w) := ⟨a.1.add b.1, by rw [integral_add a.1 b.1, a.2, b.2]⟩
lemma HI.sub (a : HI μ f v) (b : HI μ h w) : HI μ (fun x => f x - h x) (v-w) := ⟨a.1.sub b.1, by rw [integral_sub a.1 b.1, a.2, b.2]⟩
lemma HI.mul (a : HI μ f v) (c : ℝ) : HI μ (fun x => c * f x) (c*v) := ⟨a.1.const_mul c, by rw [integral_const_mul, a.2]⟩
lemma HI.sum {ι : Type} (s : Finset ι) {f : ι → X → ℝ} {v : ι → ℝ} (a : ∀ i ∈ s, HI μ (f i) (v i)) : HI μ (fun x => ∑ i ∈ s, f i x) (∑ i ∈ s, v i) := …  -- left out, as it's much like another proof
lemma HI.cg (a : HI μ f v) (e : ∀ x, h x = f x) (e2 : w = v) : HI μ h w := by rwa [funext e, e2]
lemma HI.le (a : HI μ f v) (b : HI μ h w) (e : ∀ x, f x ≤ h x) : v ≤ w := by rw [← a.2, ← b.2]; exact integral_mono a.1 b.1 e
lemma HI.pos (a : HI μ f v) (e : ∀ x, 0 ≤ f x) : 0 ≤ v := by rw [← a.2]; exact integral_nonneg e
end
def G (a : ℝ) (A x : Space) : ℝ := exp (-a * ‖x-A‖^2)
lemma G_pos (a A x) : 0 < G a A x := exp_pos _
lemma G_symm (a A x) : G a A x = G a x A := by simp [G, norm_sub_rev]
lemma G_le {a} (h : 0 ≤ a) (A x) : G a A x ≤ 1 := exp_le_one_iff.2 (by nlinarith [sq_nonneg ‖x-A‖])
lemma nsq (x : Space) : ‖x‖^2 = x 0^2 + x 1^2 + x 2^2 := by simp [EuclideanSpace.norm_sq_eq, Fin.sum_univ_three]
lemma G_decay {a : ℝ} (ha : 0 < a) (A : Space) (k n : ℕ) : ∃ C, ∀ x, ‖x‖^k * ‖iteratedFDeriv ℝ n (G a A) x‖ ≤ C := …  -- left out, as it's proved elsewhere
def gs (a : ℝ) (A : Space) : Sw := if h : 0 < a then ⟨G a A, (contDiff_const.mul ((contDiff_id.sub contDiff_const).norm_sq ℝ)).exp, G_decay h A⟩ else 0
lemma gs_eq {a} (h : 0 < a) (A) : ⇑(gs a A) = G a A := by rw [gs, dif_pos h]; rfl
def ctr (a : ℝ) (A : Space) (b : ℝ) (B : Space) : Space := !₂[(a*A 0+b*B 0)/(a+b), (a*A 1+b*B 1)/(a+b), (a*A 2+b*B 2)/(a+b)]
lemma G_mul {a b} (h : 0 < a+b) (A B x) : G a A x * G b B x = G (a*b/(a+b)) A B * G (a+b) (ctr a A b B) x := by
  simp only [G, ← exp_add, nsq]; congr 1; simp [ctr]; field_simp; ring
def vol (a : ℝ) := π/a * √(π/a)
lemma vol_pos {a} (h : 0 < a) : 0 < vol a := by unfold vol; positivity
lemma vol_mul {a b c d} (ha : 0 < a) (hc : 0 < c) (h : a*b = c*d) : vol a * vol b = vol c * vol d := by
  unfold vol; rw [mul_mul_mul_comm, mul_mul_mul_comm (π/c), ← sqrt_mul (by positivity), ← sqrt_mul (by positivity), div_mul_div_comm, div_mul_div_comm, h]
lemma G_int {a} (h : 0 < a) (A) : HI volume (G a A) (vol a) := by
  have : ∫ x, G a A x = vol a := by
    unfold G
    --> ⊢ ∫ (x : Space), rexp (-a * ‖x - A‖ ^ 2) = vol a
    rw [integral_sub_right_eq_self (fun x : Space => exp (-a*‖x‖^2)), GaussianFourier.integral_rexp_neg_mul_sq_norm h, vol, sqrt_eq_rpow, ← rpow_one_add' (by positivity)] <;> norm_num
  exact ⟨.of_integral_ne_zero (this ▸ (vol_pos h).ne'), this⟩
def ov (a : ℝ) (A : Space) (b : ℝ) (B : Space) := G (a*b/(a+b)) A B * vol (a+b)
lemma G_ov {a b} (h : 0 < a+b) (A B) : HI volume (fun x => G a A x * G b B x) (ov a A b B) := ((G_int h _).mul _).cg (G_mul h A B) rfl
lemma G_pair {p q b} (h : 0 < q+b) (h2 : 0 < p+q*b/(q+b)) (P Q) : HI volume (fun x : Space × Space => G p P x.1 * G q Q x.2 * G b x.1 x.2) (vol (q+b) * ov p P (q*b/(q+b)) Q) := by
  have i (x) : HI volume (fun y => G p P x * G q Q y * G b x y) (vol (q+b) * (G p P x * G (q*b/(q+b)) Q x)) :=
    ((G_ov h Q x).mul (G p P x)).cg (fun _ => by ring) (by unfold ov; /-> x : Space  ⊢ vol (q + b) * (G p P x * G (q * b / (q + b)) Q x) = G p P x * (G (q * b / (q + b)) Q x * vol (q + b)) -/ ring)
  have o := (G_ov h2 P Q).mul (vol (q+b))
  --> o : HI volume (fun x => vol (q + b) * (G p P x * G (q * b / (q + b)) Q x)) (vol (q + b) * ov p P (q * b / (q + b)) Q)
  have : Integrable (fun x : Space × Space => G p P x.1 * G q Q x.2 * G b x.1 x.2) (volume.prod volume) := by
    refine (integrable_prod_iff (by unfold G; fun_prop)).2 ⟨ae_of_all _ fun x => (i x).1, ?_⟩
    --> ⊢ Integrable (fun x => ∫ (y : Space), ‖G p P (x, y).1 * G q Q (x, y).2 * G b (x, y).1 (x, y).2‖) volume
    simpa only [norm_mul, norm_of_nonneg (G_pos _ _ _).le, (i _).2] using o.1
  exact ⟨this, (integral_prod _ this).trans (by simpa only [(i _).2] using o.2)⟩
def F0 (x : ℝ) := ∫ t in (0:ℝ)..1, exp (-x*t^2)
lemma F0_pos (x) : 0 < F0 x := intervalIntegral.intervalIntegral_pos_of_pos (Continuous.intervalIntegrable (by fun_prop) _ _) (fun _ => exp_pos _) one_pos
lemma ov_t {p} (hp : 0 < p) (P R) : HI (volume.restrict (Set.Ioi 0)) (fun t : ℝ => ov p P (t^2) R) (π*√π/p * F0 (p*‖R-P‖^2)) := by
  let F := fun s => ∫ t in (0:ℝ)..s, exp (-(p*‖R-P‖^2)*t^2)
  have dF (s) : HasDerivAt F (exp (-(p*‖R-P‖^2)*s^2)) s := (Continuous.integral_hasStrictDerivAt (f := fun t => exp (-(p*‖R-P‖^2)*t^2)) (by fun_prop) _ _).hasDerivAt
  have d (t : ℝ) : HasDerivAt (fun t => π*√π/p * F (t/√(p+t^2))) (ov p P (t^2) R) t := by
    have q : 0 < p+t^2 := by positivity
    have s := sq_sqrt q.le
    --> s : √(p + t ^ 2) ^ 2 = p + t ^ 2
    refine (((dF _).comp t ((hasDerivAt_id' t).fun_div (((hasDerivAt_pow 2 t).const_add p).sqrt q.ne') (by positivity))).const_mul (π*√π/p)).congr_deriv ?_
    --> ⊢ π * √π / p * (rexp (-(p * ‖R - P‖ ^ 2) * (t / √(p + t ^ 2)) ^ 2) * ((1 * √(p + t ^ 2) - t * (↑2 * t ^ (2 - 1) / (2 * √(p + t ^ 2)))) / √(p + t ^ 2) ^ 2)) = ov p P (t ^ 2) R
    rw [ov, G, vol, sqrt_div pi_pos.le, div_pow, s, show -(p*‖R-P‖^2)*(t^2/(p+t^2)) = -(p*t^2/(p+t^2))*‖R-P‖^2 by ring]
    --> ⊢ π * √π / p * (rexp (-(p * t ^ 2 / (p + t ^ 2)) * ‖R - P‖ ^ 2) * (… / (p + t ^ 2))) = rexp (-(p * t ^ 2 / (p + t ^ 2)) * ‖R - P‖ ^ 2) * (π / (p + t ^ 2) * (√π / √(p + t ^ 2)))
    generalize exp _ = e
    --> e : ℝ  ⊢ π * √π / p * (e * …) = e * …
    norm_num; field_simp; rw [s]; /-> ⊢ e * (p + t ^ 2 - t ^ 2) = p * e -/ ring
  have l : Tendsto (fun t : ℝ => t/√(p+t^2)) atTop (𝓝 1) := by
    have := (((tendsto_const_nhds (x := p)).div_atTop (tendsto_pow_atTop two_ne_zero)).add_const 1).sqrt.inv₀ (by simp)
    --> this : Tendsto (fun x => (√(p / x ^ 2 + 1))⁻¹) atTop (𝓝 (√(0 + 1))⁻¹)
    simp only [zero_add, sqrt_one, inv_one] at this
    --> this : Tendsto (fun x => (√(p / x ^ 2 + 1))⁻¹) atTop (𝓝 1)
    refine this.congr' ?_
    --> ⊢ (fun x => (√(p / x ^ 2 + 1))⁻¹) =ᶠ[atTop] fun t => t / √(p + t ^ 2)
    filter_upwards [eventually_gt_atTop 0] with t h
    --> t : ℝ;  h : 0 < t  ⊢ (√(p / t ^ 2 + 1))⁻¹ = t / √(p + t ^ 2)
    rw [div_add_one (by positivity), sqrt_div (by positivity), sqrt_sq h.le, inv_div]
  have l2 := ((dF 1).continuousAt.tendsto.comp l).const_mul (π*√π/p)
  --> l2 : Tendsto (fun x => π * √π / p * (F ∘ fun t => t / √(p + t ^ 2)) x) atTop (𝓝 (π * √π / p * F 1))
  have n (t : ℝ) (_ : t ∈ Set.Ioi 0) : 0 ≤ ov p P (t^2) R := (mul_pos (G_pos _ _ _) (vol_pos (by positivity))).le
  exact ⟨integrableOn_Ioi_deriv_of_nonneg' (fun t _ => d t) n l2, by rw [integral_Ioi_of_hasDerivAt_of_nonneg' (fun t _ => d t) n l2]; /-> ⊢ π * √π / p * F 1 - π * √π / p * F (0 / √(p + 0 ^ 2)) = π * √π / p * F0 (p * ‖R - P‖ ^ 2) -/ simp [F, F0]⟩
def cou (p : ℝ) (P R : Space) := 2*π/p * F0 (p*‖R-P‖^2)
lemma cou_gen {X : Type} [MeasurableSpace X] {μ : Measure X} [SFinite μ] {f r : X → ℝ} (mf : Measurable f) (mr : Measurable r) (f0 : ∀ x, 0 ≤ f x) (r0 : ∀ x, 0 ≤ r x) {p K P R} (hp : 0 < p) (hK : 0 < K)
    (h : ∀ t : ℝ, HI μ (fun x => f x * exp (-t^2 * r x^2)) (K * ov p P (t^2) R)) : HI μ (fun x => f x / r x) (K * cou p P R) := by
  have o := (ov_t hp P R).mul K
  --> o : HI (volume.restrict (Set.Ioi 0)) (fun x => K * ov p P (x ^ 2) R) (K * (π * √π / p * F0 (p * ‖R - P‖ ^ 2)))
  have i : Integrable (Function.uncurry fun (t : ℝ) x => f x * exp (-t^2 * r x^2)) ((volume.restrict (Set.Ioi 0)).prod μ) := by
    refine (integrable_prod_iff (Measurable.aestronglyMeasurable (by unfold Function.uncurry; fun_prop))).2 ⟨ae_of_all _ fun t => (h t).1, ?_⟩
    --> ⊢ Integrable (fun x => ∫ (y : X), ‖Function.uncurry (fun t x => f x * rexp (-t ^ 2 * r x ^ 2)) (x, y)‖ ∂μ) (volume.restrict (Set.Ioi 0))
    simpa only [Function.uncurry, norm_mul, norm_of_nonneg (f0 _), norm_of_nonneg (exp_pos _).le, (h _).2] using o.1
  have s := integral_integral_swap i
  --> s : ∫ (x : ℝ) in Set.Ioi 0, ∫ (y : X), f y * rexp (-x ^ 2 * r y ^ 2) ∂μ = ∫ (y : X), ∫ (x : ℝ) in Set.Ioi 0, f y * rexp (-x ^ 2 * r y ^ 2) ∂μ
  have e (x) : ∫ t in Set.Ioi (0:ℝ), f x * exp (-t^2 * r x^2) = √π/2 * (f x / r x) := by
    simp_rw [show ∀ t : ℝ, -t^2 * r x^2 = -r x^2*t^2 from fun t => by ring]
    --> ⊢ ∫ (t : ℝ) in Set.Ioi 0, f x * rexp (-r x ^ 2 * t ^ 2) = √π / 2 * (f x / r x)
    rw [integral_const_mul, integral_gaussian_Ioi, sqrt_div pi_pos.le, sqrt_sq (r0 x)]; /-> ⊢ f x * (√π / r x / 2) = √π / 2 * (f x / r x) -/ ring
  simp only [(h _).2, e] at s
  --> s : ∫ (x : ℝ) in Set.Ioi 0, K * ov p P (x ^ 2) R = ∫ (y : X), √π / 2 * (f y / r y) ∂μ
  rw [o.2, integral_const_mul] at s
  --> s : K * (π * √π / p * F0 (p * ‖R - P‖ ^ 2)) = √π / 2 * ∫ (a : X), f a / r a ∂μ
  have : ∫ x, f x / r x ∂μ = K * cou p P R := mul_left_cancel₀ (a := √π/2) (by positivity) (by rw [← s, cou]; /-> ⊢ K * (π * √π / p * F0 (p * ‖R - P‖ ^ 2)) = √π / 2 * (K * (2 * π / p * F0 (p * ‖R - P‖ ^ 2))) -/ ring)
  exact ⟨.of_integral_ne_zero (by rw [this, cou]; have := F0_pos (p*‖R-P‖^2); positivity), this⟩
lemma G_cou {p} (h : 0 < p) (P R) : HI volume (fun x => G p P x / ‖x-R‖) (cou p P R) := by
  rw [← one_mul (cou _ _ _)]
  --> ⊢ HI volume (fun x => G p P x / ‖x - R‖) (1 * cou p P R)
  exact cou_gen (by unfold G; fun_prop) (by fun_prop) (fun _ => (G_pos _ _ _).le) (fun _ => norm_nonneg _) h one_pos fun t => (G_ov (b := t^2) (by positivity) P R).cg (fun _ => rfl) (one_mul _)
lemma G_eri {p q} (hp : 0 < p) (hq : 0 < q) (P Q) : HI volume (fun x : Space × Space => G p P x.1 * G q Q x.2 / ‖x.2-x.1‖) (vol (p+q) * cou (p*q/(p+q)) P Q) := by
  refine cou_gen (by unfold G; fun_prop) (by fun_prop) (fun _ => by unfold G; positivity) (fun _ => norm_nonneg _) (by positivity) (vol_pos (by positivity)) fun t => (G_pair (p := p) (q := q) (b := t^2) (by positivity) (by positivity) P Q).cg (fun _ => rfl) ?_
  --> t : ℝ
  --> ⊢ vol (p + q) * ov (p * q / (p + q)) P (t ^ 2) Q = vol (q + t ^ 2) * ov p P (q * t ^ 2 / (q + t ^ 2)) Q
  rw [ov, ov, mul_left_comm, mul_left_comm (vol _)]; congr 1
  --> ⊢ G (p * q / (p + q) * t ^ 2 / (p * q / (p + q) + t ^ 2)) P Q = G (p * (q * t ^ 2 / (q + t ^ 2)) / (p + q * t ^ 2 / (q + t ^ 2))) P Q
  · congr 1; field_simp; /-> ⊢ t ^ 2 * (p * (q + t ^ 2) + q * t ^ 2) = t ^ 2 * (p * q + (p + q) * t ^ 2) -/ ring
  --> ⊢ vol (p + q) * vol (p * q / (p + q) + t ^ 2) = vol (q + t ^ 2) * vol (p + q * t ^ 2 / (q + t ^ 2))
  · apply vol_mul (by positivity) (by positivity); field_simp; /-> ⊢ p * q + (p + q) * t ^ 2 = p * (q + t ^ 2) + q * t ^ 2 -/ ring
def ee (k : Fin 3) : Space := EuclideanSpace.single k 1
def dd (k : Fin 3) : Sw →L[ℝ] Sw := LineDeriv.lineDerivOpCLM ℝ Sw (ee k)
lemma dd_eq (k) (u : Sw) (x) : dd k u x = fderiv ℝ u x (ee k) := rfl
lemma dd_line (k) (u : Sw) (x) : HasDerivAt (fun t : ℝ => u (x+t • ee k)) (dd k u x) 0 := u.differentiableAt.hasFDerivAt.hasLineDerivAt (ee k)
lemma nsq_line (k) (x : Space) (t : ℝ) : ‖x+t • ee k‖^2 = ‖x‖^2+2*x k*t+t^2 := by
  simp only [nsq]; /-> ⊢ (x + t • ee k).ofLp 0 ^ 2 + (x + t • ee k).ofLp 1 ^ 2 + (x + t • ee k).ofLp 2 ^ 2 = x.ofLp 0 ^ 2 + x.ofLp 1 ^ 2 + x.ofLp 2 ^ 2 + 2 * x.ofLp k * t + t ^ 2 -/ fin_cases k <;> simp [ee] <;> ring
lemma nsq_der (k) (A x : Space) : HasDerivAt (fun t : ℝ => ‖x+t • ee k-A‖^2) (2*(x k-A k)) 0 := by
  simp only [add_sub_right_comm x, nsq_line]
  exact ((((hasDerivAt_id' (0:ℝ)).const_mul _).const_add _).add (hasDerivAt_pow 2 _)).congr_deriv (by simp)
lemma G_line (k a A x) : HasDerivAt (fun t : ℝ => G a A (x+t • ee k)) (-2*a*(x k-A k)*G a A x) 0 :=
  ((nsq_der k A x).const_mul (-a)).exp.congr_deriv (by simp [G]; /-> ⊢ rexp (-(a * ‖x - A‖ ^ 2)) * (a * (2 * (x.ofLp k - A.ofLp k))) = 2 * a * (x.ofLp k - A.ofLp k) * rexp (-(a * ‖x - A‖ ^ 2)) -/ ring)
lemma co_line (k) (A x : Space) : HasDerivAt (fun t : ℝ => (x+t • ee k) k-A k) 1 0 := by
  simp [ee]; exact (hasDerivAt_id' (0:ℝ)).const_add (x k)
lemma ibp {E : Type} [NormedAddCommGroup E] [NormedSpace ℝ E] [FiniteDimensional ℝ E] [MeasurableSpace E] [BorelSpace E] {μ : Measure E} [μ.IsAddHaarMeasure] {f h : E → ℝ} (v : E) (a : Integrable f μ) (b : Integrable h μ) (d : ∀ x, HasDerivAt (fun t : ℝ => f (x+t • v)) (h x) 0) : HI μ h 0 := by
  refine ⟨b, ?_⟩
  --> ⊢ ∫ (x : E), h x ∂μ = 0
  simpa using integral_bilinear_hasLineDerivAt_right_eq_neg_left_of_integrable (μ := μ) (f := fun _ => (1:ℝ)) (f' := fun _ => 0) (g := f) (g' := h) (v := v) (B := ContinuousLinearMap.mul ℝ ℝ) (by simp) (by simpa) (by simpa) (fun _ _ => hasDerivAt_const _ _) (fun x _ => d x)
lemma dd_int (k u) : HI volume (dd k u) 0 := ibp (ee k) u.integrable (dd k u).integrable (dd_line k u)
lemma dd_gs {a} (h : 0 < a) (k A x) : dd k (gs a A) x = -2*a*(x k-A k)*G a A x := (dd_line k _ x).unique (by rw [gs_eq h]; /-> ⊢ HasDerivAt (fun t => G a A (x + t • ee k)) (-2 * a * (x.ofLp k - A.ofLp k) * G a A x) 0 -/ exact G_line ..)
lemma dd_gs2 {a} (h : 0 < a) (k A x) : dd k (dd k (gs a A)) x = (4*a^2*(x k-A k)^2-2*a)*G a A x := (dd_line k _ x).unique (by
  --> ⊢ HasDerivAt (fun t => ((dd k) (gs a A)) (x + t • ee k)) ((4 * a ^ 2 * (x.ofLp k - A.ofLp k) ^ 2 - 2 * a) * G a A x) 0
  simp only [dd_gs h]; /-> ⊢ HasDerivAt (fun t => -2 * a * ((x + t • ee k).ofLp k - A.ofLp k) * G a A (x + t • ee k)) … 0 -/ exact (((co_line k A x).const_mul (-2*a)).mul (G_line k a A x)).congr_deriv (by simp; /-> ⊢ -(2 * a * G a A x) + 2 * a * (x.ofLp k - A.ofLp k) * (2 * a * (x.ofLp k - A.ofLp k) * G a A x) = … * G a A x -/ ring))
abbrev BF := Sw →ₗ[ℝ] Sw →ₗ[ℝ] ℝ
def form (V : Space → ℝ) (h : ∀ u v : Sw, Integrable (fun x => V x * u x * v x)) : BF :=
  LinearMap.mk₂ ℝ (fun u v => ∫ x, V x * u x * v x)
  (fun a b c => (((HI.of (h a c)).add (.of (h b c))).cg (fun x => by simp; ring) rfl).2)
  (fun a b c => (((HI.of (h b c)).mul a).cg (fun x => by simp; ring) rfl).2)
  (fun a b c => (((HI.of (h a b)).add (.of (h a c))).cg (fun x => by simp; ring) rfl).2)
  (fun a b c => (((HI.of (h b c)).mul a).cg (fun x => by simp; ring) rfl).2)
def ip : BF := form (fun _ => 1) fun u v => (bdS v).int (u.integrable.const_mul 1)
lemma ip_I (u v : Sw) : HI volume (fun x => u x * v x) (ip u v) := ⟨(bdS v).int u.integrable, by simp [ip, form]⟩
lemma ip_symm (u v) : ip u v = ip v u := by simp [ip, form, mul_comm]
def pot (V : Sw) : BF := form V fun u v => (bdS v).int ((bdS u).int V.integrable)
lemma pot_I (V u v : Sw) : HI volume (fun x => V x * u x * v x) (pot V u v) := ⟨(bdS v).int ((bdS u).int V.integrable), rfl⟩
def kin : BF := (1/2:ℝ) • ∑ k, ip.compl₁₂ (dd k).toLinearMap (dd k).toLinearMap
lemma kin_eq (u v) : kin u v = 1/2 * ∑ k, ip (dd k u) (dd k v) := by simp [kin]
lemma kin_I (u v : Sw) : HI volume (fun x => 1/2 * ∑ k, dd k u x * dd k v x) (kin u v) := by
  rw [kin_eq]; /-> ⊢ HI volume (fun x => 1 / 2 * ∑ k, ((dd k) u) x * ((dd k) v) x) (1 / 2 * ∑ k, (ip ((dd k) u)) ((dd k) v)) -/ exact (HI.sum _ fun k _ => ip_I _ _).mul _
lemma ip_gs {a b} (ha : 0 < a) (hb : 0 < b) (A B) : ip (gs a A) (gs b B) = ov a A b B := by
  rw [← (ip_I _ _).2, gs_eq ha, gs_eq hb, (G_ov (add_pos ha hb) A B).2]
lemma kin_gs {a b} (ha : 0 < a) (hb : 0 < b) (A B) : kin (gs a A) (gs b B) = a*b/(a+b)*(3-2*(a*b/(a+b))*‖B-A‖^2) * ov a A b B := by
  have h := add_pos ha hb
  --> h : 0 < a + b
  have this k : ip (dd k (gs a A)) (dd k (gs b B)) = 2*(a*b/(a+b))*(1-2*(a*b/(a+b))*(B k-A k)^2) * ov a A b B := by
    have c : ctr a A b B k = (a*A k+b*B k)/(a+b) := by fin_cases k <;> rfl
    rw [← (ip_I _ _).2]
    --> ⊢ ∫ (x : Space), (fun x => ((dd k) (gs a A)) x * ((dd k) (gs b B)) x) x = …
    refine ((((((dd_int k (dd k (gs (a+b) (ctr a A b B)))).add ((dd_int k (gs (a+b) (ctr a A b B))).mul (2*(a-b)*(B k-A k))))).add ((G_int h (ctr a A b B)).mul (2*(a+b)-4*a*b*(B k-A k)^2))).mul (a*b/(a+b)^2*G (a*b/(a+b)) A B)).cg (fun x => ?_) ?_).2
    --> x : Space
    --> ⊢ … = a * b / (a + b) ^ 2 * G (a * b / (a + b)) A B * (((dd k) ((dd k) (gs (a + b) (ctr a A b B)))) x + 2 * (a - b) * (B.ofLp k - A.ofLp k) * ((dd k) (gs (a + b) (ctr a A b B))) x + (2 * (a + b) - 4 * a * b * (B.ofLp k - A.ofLp k) ^ 2) * G (a + b) (ctr a A b B) x)
    · rw [dd_gs2 h, dd_gs h, dd_gs ha, dd_gs hb, mul_mul_mul_comm, G_mul h, c]; field_simp; /-> ⊢ 2 ^ 2 * (x.ofLp k - A.ofLp k) * (x.ofLp k - B.ofLp k) * (a + b) ^ 2 * G (a * b / (a + b)) A B * G (a + b) (ctr a A b B) x = G (a * b / (a + b)) A B * G (a + b) (ctr a A b B) x * (4 * (x.ofLp k * (a + b) - (a * A.ofLp k + b * B.ofLp k)) ^ 2 - 2 * (a + b) + -(2 ^ 2 * (x.ofLp k * (a + b) - (a * A.ofLp k + b * B.ofLp k)) * (a - b) * (B.ofLp k - A.ofLp k)) + (2 * (a + b) - a * b * 4 * (B.ofLp k - A.ofLp k) ^ 2)) -/ ring
    --> ⊢ … = a * b / (a + b) ^ 2 * G (a * b / (a + b)) A B * (0 + 2 * (a - b) * (B.ofLp k - A.ofLp k) * 0 + (2 * (a + b) - 4 * a * b * (B.ofLp k - A.ofLp k) ^ 2) * vol (a + b))
    · unfold ov; field_simp; /-> ⊢ 2 * (a + b - 2 * a * b * (B.ofLp k - A.ofLp k) ^ 2) * G (a * b / (a + b)) A B * vol (a + b) = G (a * b / (a + b)) A B * (0 * (1 + 2 * (B.ofLp k - A.ofLp k) * (a - b)) + vol (a + b) * (2 * (a + b) - a * b * (B.ofLp k - A.ofLp k) ^ 2 * 4)) -/ ring
  simp only [kin_eq, this, Fin.sum_univ_three, nsq, PiLp.sub_apply]; ring
lemma cou_bound {f : Space → ℝ} (b : Bd f) (i : Integrable f) : ∃ C, ∀ R, Integrable (fun x => 1/‖x-R‖ * f x) ∧ ∫ x, ‖1/‖x-R‖ * f x‖ ≤ C := by
  obtain ⟨m, C, c⟩ := b
  --> m : Measurable f;  C : ℝ;  c : ∀ (x : Space), |f x| ≤ C
  refine ⟨C*cou 1 0 0 + ∫ x, |f x|, fun R => ?_⟩
  --> R : Space  ⊢ … ∧ ∫ (x : Space), ‖1 / ‖x - R‖ * f x‖ ≤ C * cou 1 0 0 + ∫ (x : Space), |f x|
  have h := ((G_cou one_pos R R).mul C).add (.of i.abs)
  --> h : HI volume (fun x => C * (G 1 R x / ‖x - R‖) + |f x|) (C * cou 1 R R + ∫ (x : Space), |f x|)
  have l (x) : ‖1/‖x-R‖ * f x‖ ≤ C*(G 1 R x/‖x-R‖) + |f x| := by
    rcases (norm_nonneg (x-R)).eq_or_lt with r | r
    --> r : 0 = ‖x - R‖
    · simp [← r]
    --> r : 0 < ‖x - R‖
    have g := G_pos 1 R x
    --> g : 0 < G 1 R x
    have : 1 ≤ G 1 R x + ‖x-R‖ := by
      have : _ ≤ G 1 R x := add_one_le_exp _
      --> this : -1 * ‖x - R‖ ^ 2 + 1 ≤ G 1 R x
      rcases le_total 1 ‖x-R‖ with q | q <;> nlinarith
    simp; field_simp; /-> ⊢ |f x| ≤ C * G 1 R x + ‖x - R‖ * |f x| -/ nlinarith [c x, abs_nonneg (f x)]
  have j : Integrable (fun x => 1/‖x-R‖ * f x) := h.1.mono' (Measurable.aestronglyMeasurable (by fun_prop)) (ae_of_all _ l)
  exact ⟨j, ((HI.of j.norm).le h l).trans (by simp [cou])⟩
lemma nuc_int (R : Space) (u v : Sw) : Integrable (fun x => 1/‖x-R‖ * u x * v x) := (bdS v).int ((cou_bound (bdS u) u.integrable).choose_spec R).1
def nuc (R : Space) : BF := form _ (nuc_int R)
lemma nuc_I (R) (u v : Sw) : HI volume (fun x => 1/‖x-R‖ * u x * v x) (nuc R u v) := ⟨nuc_int R u v, rfl⟩
lemma nuc_gs {a b} (ha : 0 < a) (hb : 0 < b) (A B R) : nuc R (gs a A) (gs b B) = G (a*b/(a+b)) A B * cou (a+b) (ctr a A b B) R :=
  (((G_cou (add_pos ha hb) _ R).mul _).cg (fun x => by rw [gs_eq ha, gs_eq hb, mul_assoc, G_mul (add_pos ha hb)]; ring) rfl).2
end

end
section
open MeasureTheory Real Finset Filter Topology
noncomputable section
lemma hardy0 (u : Sw) (R : Space) {e : ℝ} (he : 0 < e) : ∃ v ≤ 8*kin u u, HI volume (fun x => u x*u x*(1/(‖x-R‖^2+e))) v := by
  have b0 : Bd (fun x : Space => 1/(‖x-R‖^2+e)) := ⟨by fun_prop, 1/e, fun x => by rw [abs_of_pos (by positivity)]; /-> x : Space  ⊢ (fun x => 1 / (‖x - R‖ ^ 2 + e)) x ≤ 1 / e -/ exact one_div_le_one_div_of_le he (by simp)⟩
  have b (k) : Bd (fun x : Space => (x k-R k)/(‖x-R‖^2+e)) := ⟨by fun_prop, 1+1/e, fun x => by
    --> k : Fin 3;  x : Space  ⊢ |(fun x => (x.ofLp k - R.ofLp k) / (‖x - R‖ ^ 2 + e)) x| ≤ 1 + 1 / e
    have : |x k-R k| ≤ ‖x-R‖ := PiLp.norm_apply_le (x-R) k
    have p : 0 < ‖x-R‖^2+e := by positivity
    rw [abs_div, abs_of_pos p, div_le_iff₀ p]
    --> ⊢ |x.ofLp k - R.ofLp k| ≤ (1 + 1 / e) * (‖x - R‖ ^ 2 + e)
    nlinarith [sq_nonneg (‖x-R‖-1), one_div_mul_cancel he.ne', show 0 ≤ 1/e*‖x-R‖^2 by positivity]⟩
  have i := b0.int (ip_I u u).1
  --> i : Integrable (fun x => u x * u x * (1 / (‖x - R‖ ^ 2 + e))) volume
  have z (k) := ibp (ee k) ((b k).int (ip_I u u).1) ((((HI.of ((b k).int (ip_I u (dd k u)).1)).mul 2).add (.of i)).sub ((HI.of (((b k).mul (b k)).int (ip_I u u).1)).mul 2)).1 fun x =>
    (((dd_line k u x).mul (dd_line k u x)).mul ((co_line k R x).div ((nsq_der k R x).add_const e) (by positivity))).congr_deriv (by simp; field_simp; /-> k : Fin 3;  x : Space  ⊢ u x * (((dd k) u) x * (1 + 1) * (x.ofLp k - R.ofLp k) * (‖x - R‖ ^ 2 + e) + u x * (‖x - R‖ ^ 2 + e - (x.ofLp k - R.ofLp k) ^ 2 * 2)) = u x * ((‖x - R‖ ^ 2 + e) * (((dd k) u) x * (x.ofLp k - R.ofLp k) * 2 + u x) - u x * (x.ofLp k - R.ofLp k) ^ 2 * 2) -/ ring)
  --> z : ∀ (k : Fin 3), HI volume (fun x => 2 * (u x * ((dd k) u) x * ((x.ofLp k - R.ofLp k) / (‖x - R‖ ^ 2 + e))) + u x * u x * (1 / (‖x - R‖ ^ 2 + e)) - 2 * (u x * u x * ((x.ofLp k - R.ofLp k) / (‖x - R‖ ^ 2 + e) * ((x.ofLp k - R.ofLp k) / (‖x - R‖ ^ 2 + e))))) 0
  refine ⟨_, ?_, .of i⟩
  --> ⊢ ∫ (x : Space), u x * u x * (1 / (‖x - R‖ ^ 2 + e)) ≤ 8 * (kin u) u
  refine ((HI.of i).le (((kin_I u u).mul 8).sub ((HI.sum univ fun k _ => z k).mul (-2))) fun x => ?_).trans (by simp)
  --> x : Space
  --> ⊢ u x * u x * (1 / (‖x - R‖ ^ 2 + e)) ≤ 8 * (1 / 2 * ∑ k, ((dd k) u) x * ((dd k) u) x) - -2 * ∑ i, (2 * (u x * ((dd i) u) x * ((x.ofLp i - R.ofLp i) / (‖x - R‖ ^ 2 + e))) + u x * u x * (1 / (‖x - R‖ ^ 2 + e)) - 2 * (u x * u x * ((x.ofLp i - R.ofLp i) / (‖x - R‖ ^ 2 + e) * ((x.ofLp i - R.ofLp i) / (‖x - R‖ ^ 2 + e)))))
  have n := nsq (x-R)
  --> n : ‖x - R‖ ^ 2 = (x - R).ofLp 0 ^ 2 + (x - R).ofLp 1 ^ 2 + (x - R).ofLp 2 ^ 2
  have q : ‖x-R‖^2*(‖x-R‖^2+e)⁻¹^2 ≤ (‖x-R‖^2+e)⁻¹ := by field_simp; /-> ⊢ ‖x - R‖ ^ 2 ≤ ‖x - R‖ ^ 2 + e -/ linarith
  simp only [Fin.sum_univ_three, div_eq_mul_inv]
  generalize (‖x-R‖^2+e)⁻¹ = t at *
  --> t : ℝ;  q : ‖x - R‖ ^ 2 * t ^ 2 ≤ t  ⊢ (long)
  rw [n] at q; simp only [PiLp.sub_apply] at q
  --> q : ((x.ofLp 0 - R.ofLp 0) ^ 2 + (x.ofLp 1 - R.ofLp 1) ^ 2 + (x.ofLp 2 - R.ofLp 2) ^ 2) * t ^ 2 ≤ t
  --> ⊢ (long)
  have s (k) := sq_nonneg (2*dd k u x+(x k-R k)*t*u x)
  --> s : ∀ (k : Fin 3), 0 ≤ (2 * ((dd k) u) x + (x.ofLp k - R.ofLp k) * t * u x) ^ 2  ⊢ (long)
  linarith [s 0, s 1, s 2, mul_le_mul_of_nonneg_left q (sq_nonneg (u x))]
lemma hardy (u : Sw) (R : Space) {V : Space → ℝ} {v η : ℝ} (h0 : 0 ≤ η) (i : HI volume (fun x => V x*u x*u x) v) (h : ∀ x, V x*‖x-R‖^2 ≤ η) : v ≤ η*(8*kin u u) := by
  have b (e : ℝ) (he : 0 < e) (x : Space) : |‖x-R‖^2/(‖x-R‖^2+e)| ≤ 1 := by rw [abs_of_nonneg (by positivity), div_le_one (by positivity)]; linarith
  have j (e : ℝ) (he : 0 < e) := Bd.int ⟨by fun_prop, 1, b e he⟩ i.1
  --> j : ∀ (e : ℝ), 0 < e → Integrable (fun x => V x * u x * u x * (‖x - R‖ ^ 2 / (‖x - R‖ ^ 2 + e))) volume
  have t : Tendsto (fun e => ∫ x, V x*u x*u x*(‖x-R‖^2/(‖x-R‖^2+e))) (𝓝[>] 0) (𝓝 v) := by
    rw [← i.2]
    --> ⊢ Tendsto … (𝓝[>] 0) (𝓝 (∫ (x : Space), (fun x => V x * u x * u x) x))
    refine tendsto_integral_filter_of_dominated_convergence _ (eventually_nhdsWithin_of_forall fun e he => (j e he).1) (eventually_nhdsWithin_of_forall fun e he => ae_of_all _ fun x => ?_) i.1.norm ?_
    --> e : ℝ;  he : e ∈ Set.Ioi 0;  x : Space
    --> ⊢ ‖V x * u x * u x * (‖x - R‖ ^ 2 / (‖x - R‖ ^ 2 + e))‖ ≤ ‖V x * u x * u x‖
    · rw [norm_mul]; /-> ⊢ ‖V x * u x * u x‖ * ‖‖x - R‖ ^ 2 / (‖x - R‖ ^ 2 + e)‖ ≤ ‖V x * u x * u x‖ -/ exact mul_le_of_le_one_right (norm_nonneg _) (b e he x)
    --> ⊢ ∀ᵐ (a : Space), Tendsto (fun n => V a * u a * u a * (‖a - R‖ ^ 2 / (‖a - R‖ ^ 2 + n))) (𝓝[>] 0) (𝓝 (V a * u a * u a))
    · filter_upwards [volume.ae_ne R] with x hx
      --> x : Space;  hx : x ≠ R
      --> ⊢ Tendsto (fun n => V x * u x * u x * (‖x - R‖ ^ 2 / (‖x - R‖ ^ 2 + n))) (𝓝[>] 0) (𝓝 (V x * u x * u x))
      have : ‖x-R‖^2 ≠ 0 := by simpa [sub_eq_zero]
      have c : ContinuousAt (fun e => V x*u x*u x*(‖x-R‖^2/(‖x-R‖^2+e))) 0 := by fun_prop (disch := rwa [add_zero])
      simpa only [add_zero, div_self this, mul_one] using c.tendsto.mono_left nhdsWithin_le_nhds
  refine le_of_tendsto t (eventually_nhdsWithin_of_forall fun e (he : 0 < e) => ?_)
  --> e : ℝ;  he : 0 < e
  --> ⊢ ∫ (x : Space), V x * u x * u x * (‖x - R‖ ^ 2 / (‖x - R‖ ^ 2 + e)) ≤ η * (8 * (kin u) u)
  obtain ⟨w, l, k⟩ := hardy0 u R he
  --> w : ℝ;  l : w ≤ 8 * (kin u) u;  k : HI volume (fun x => u x * u x * (1 / (‖x - R‖ ^ 2 + e))) w
  refine ((HI.of (j e he)).le (k.mul η) fun x => ?_).trans (by gcongr)
  --> x : Space
  --> ⊢ V x * u x * u x * (‖x - R‖ ^ 2 / (‖x - R‖ ^ 2 + e)) ≤ η * (u x * u x * (1 / (‖x - R‖ ^ 2 + e)))
  have := mul_le_mul_of_nonneg_right (h x) (show 0 ≤ u x^2/(‖x-R‖^2+e) by positivity)
  --> this : V x * ‖x - R‖ ^ 2 * (u x ^ 2 / (‖x - R‖ ^ 2 + e)) ≤ η * (u x ^ 2 / (‖x - R‖ ^ 2 + e))
  linear_combination this
instance haar2 : (volume : Measure (Space × Space)).IsAddHaarMeasure := Measure.prod.instIsAddHaarMeasure _ _
lemma HI.prod {f h : Space → ℝ} {v w} (a : HI volume f v) (b : HI volume h w) : HI volume (fun x : Space × Space => f x.1*h x.2) (v*w) :=
  ⟨a.1.mul_prod b.1, by rw [← a.2, ← b.2]; /-> ⊢ ∫ (x : Space × Space), (fun x => f x.1 * h x.2) x = (∫ (x : Space), f x) * ∫ (x : Space), h x -/ exact integral_prod_mul f h⟩
lemma rot_I {F : Space × Space → ℝ} {v} (h : HI volume F v) {c s : ℝ} (e : c^2+s^2=1) : HI volume (fun x : Space × Space => F (c • x.1+s • x.2, s • x.1-c • x.2)) v := by
  let L : Space × Space →ₗ[ℝ] Space × Space := (c • LinearMap.fst ℝ Space Space+s • LinearMap.snd ℝ Space Space).prod (s • LinearMap.fst ℝ Space Space-c • LinearMap.snd ℝ Space Space)
  have i : L ∘ₗ L = LinearMap.id := LinearMap.ext fun x => by
    --> x : Space × Space  ⊢ (L ∘ₗ L) x = LinearMap.id x
    change (c • (c • x.1+s • x.2)+s • (s • x.1-c • x.2), s • (c • x.1+s • x.2)-c • (s • x.1-c • x.2)) = (x.1,x.2)
    congr 1 <;> match_scalars <;> linarith
  have d : L.det*L.det = 1 := by rw [← LinearMap.det_comp, i, LinearMap.det_id]
  have m : MeasurePreserving L volume volume := ⟨L.continuous_of_finiteDimensional.measurable, by
    --> ⊢ Measure.map (⇑L) volume = volume
    rw [Measure.map_linearMap_addHaar_eq_smul_addHaar _ (left_ne_zero_of_mul_eq_one d)]
    --> ⊢ ENNReal.ofReal |(LinearMap.det L)⁻¹| • volume = volume
    rcases mul_self_eq_one_iff.1 d with d | d <;> simp [d]⟩
  exact ⟨m.integrable_comp_of_integrable h.1, (integral_map (f := F) m.aemeasurable (by rw [m.map_eq]; exact h.1.1)).symm.trans (by rw [m.map_eq, h.2])⟩
lemma fd_sum (u : Sw) (x v) : fderiv ℝ u x v = ∑ k, v k*dd k u x := by
  have : v = ∑ k, v k • ee k := by ext j; fin_cases j <;> simp [ee, Fin.sum_univ_three]
  conv_lhs => rw [this]
  simp [dd_eq]
lemma poincare {a} (ha : 0 < a) (A) (u : Sw) : pot (gs a A) u u ≤ ip (gs a A) u^2/vol a + 1/(2*a)*∑ k, pot (gs a A) (dd k u) (dd k u) := by
  have tr {f : Space → ℝ} {v} (h : HI volume f v) : HI volume (fun x => f (x+A)) v := ⟨h.1.comp_add_right A, by rw [integral_add_right_eq_self, h.2]⟩
  have p (f : Sw) : HI volume (fun x => G a 0 x*f (x+A)*f (x+A)) (pot (gs a A) f f) := (tr (pot_I _ f f)).cg (fun x => by simp [gs_eq ha, G]) rfl
  have m : HI volume (fun x => G a 0 x*u (x+A)) (ip (gs a A) u) := (tr (ip_I _ u)).cg (fun x => by simp [gs_eq ha, G]) rfl
  have g := G_int ha 0
  --> g : HI volume (G a 0) (vol a)
  let Z (t : ℝ) (x : Space × Space) := cos t • x.1+sin t • x.2+A
  have bZ (f : Sw) (t) : Bd (fun x => f (Z t x)) := bdS f
  let W (x : Space × Space) := G a 0 x.1*u (x.1+A)*G a 0 x.2
  have iW : Integrable W := (m.prod g).1
  have gx (k) : Integrable (fun x => G a 0 x*x k) := (((dd_int k (gs a 0)).mul (-1/(2*a))).cg (fun x => by simp [dd_gs ha]; field_simp) rfl).1
  have i1 (k) : Integrable (fun x => W x*x.1 k) := (((HI.of ((bdS u (k := (·+A))).int (gx k))).prod g).cg (fun x => by simp only [W]; ring) rfl).1
  have i2 (k) : Integrable (fun x => W x*x.2 k) := ((m.prod (.of (gx k))).cg (fun x => by simp only [W]; ring) rfl).1
  let D (k t x) := (cos t*(W x*x.2 k)-sin t*(W x*x.1 k))*dd k u (Z t x)
  have iD (k t) : Integrable (D k t) := (bZ _ t).int (((i2 k).const_mul _).sub ((i1 k).const_mul _))
  have d (t) : HasDerivAt (fun t => ∫ x, W x*u (Z t x)) (∑ k, ∫ x, D k t x) t := by
    rw [← integral_finset_sum _ fun k _ => iD k t]
    --> ⊢ HasDerivAt (fun t => ∫ (x : Space × Space), W x * u (Z t x)) (∫ (a : Space × Space), ∑ i, D i t a) t
    refine (hasDerivAt_integral_of_dominated_loc_of_deriv_le (F' := fun t x => ∑ k, D k t x) (bound := fun x => ∑ k, (‖W x*x.2 k‖+‖W x*x.1 k‖)*SchwartzMap.seminorm ℝ 0 0 (dd k u)) univ_mem (.of_forall fun t => ((bZ u t).int iW).1) ((bZ u t).int iW) (integrable_finset_sum _ fun k _ => iD k t).1 (ae_of_all _ fun x t _ => ?_) (integrable_finset_sum _ fun k _ => ((i2 k).norm.add (i1 k).norm).mul_const _) (ae_of_all _ fun x t _ => ?_)).2
    --> x : Space × Space;  x✝ : t ∈ Set.univ
    --> ⊢ ‖∑ k, D k t x‖ ≤ ∑ k, (‖W x * x.2.ofLp k‖ + ‖W x * x.1.ofLp k‖) * (SchwartzMap.seminorm ℝ 0 0) ((dd k) u)
    · refine norm_sum_le_of_le _ fun k _ => norm_mul_le_of_le (norm_sub_le_of_le ?_ ?_) ((dd k u).norm_le_seminorm ℝ _) <;> rw [norm_mul] <;> apply mul_le_of_le_one_left (norm_nonneg _)
      --> k : Fin 3;  x✝ : k ∈ univ  ⊢ ‖cos t‖ ≤ 1
      exacts [abs_cos_le_one t, abs_sin_le_one t]
    --> x : Space × Space;  x✝ : t ∈ Set.univ  ⊢ HasDerivAt (fun x_1 => W x * u (Z x_1 x)) (∑ k, D k t x) t
    · refine ((u.differentiableAt.hasFDerivAt.comp_hasDerivAt t ((((hasDerivAt_cos t).smul_const x.1).fun_add ((hasDerivAt_sin t).smul_const x.2)).add_const A)).const_mul (W x)).congr_deriv ?_
      --> ⊢ W x * (fderiv ℝ (⇑u) (cos t • x.1 + sin t • x.2 + A)) (-sin t • x.1 + cos t • x.2) = ∑ k, D k t x
      rw [fd_sum, mul_sum]; refine sum_congr rfl fun k _ => ?_
      --> k : Fin 3;  x✝ : k ∈ univ
      --> ⊢ W x * ((-sin t • x.1 + cos t • x.2).ofLp k * ((dd k) u) (cos t • x.1 + sin t • x.2 + A)) = D k t x
      simp [D, Z]; /-> ⊢ W x * ((-(sin t * x.1.ofLp k) + cos t * x.2.ofLp k) * …) = (cos t * (W x * x.2.ofLp k) - sin t * (W x * x.1.ofLp k)) * ((dd k) u) (cos t • x.1 + sin t • x.2 + A) -/ ring
  have l (k t) (s : 0 ≤ sin t) : 0 ≤ (∫ x, D k t x) + sin t*(vol a/(2*a))*pot (gs a A) (dd k u) (dd k u) := by
    have j := (bZ (dd k u) t).int ((HI.of ((bdS (dd k u) (k := (·+A))).int g.1)).prod g).1
    --> j : Integrable (fun x => G a 0 x.1 * ((dd k) u) (x.1 + A) * G a 0 x.2 * ((dd k) u) (Z t x)) volume
    have z := ibp ((-sin t) • ee k, cos t • ee k) ((bZ (dd k u) t).int iW) (((HI.of (iD k t)).mul (-2*a)).sub ((HI.of j).mul (sin t))).1 fun x => by
      --> x : Space × Space
      --> ⊢ HasDerivAt (fun t_1 => W (x + t_1 • (-sin t • ee k, cos t • ee k)) * ((dd k) u) (Z t (x + t_1 • (-sin t • ee k, cos t • ee k)))) (-2 * a * D k t x - sin t * (G a 0 x.1 * ((dd k) u) (x.1 + A) * G a 0 x.2 * ((dd k) u) (Z t x))) 0
      have sc {f : ℝ → ℝ} {v} (h : HasDerivAt f v 0) (c : ℝ) : HasDerivAt (fun t => f (t*c)) (v*c) 0 := h.comp_of_eq 0 (hasDerivAt_mul_const c) (by simp)
      have e (r : ℝ) : Z t (x+r • ((-sin t) • ee k, cos t • ee k)) = Z t x := by simp [Z]; /-> ⊢ cos t • x.1 + -(cos t • r • sin t • ee k) + (sin t • x.2 + sin t • r • cos t • ee k) = cos t • x.1 + sin t • x.2 -/ module
      simp only [e]
      --> ⊢ HasDerivAt (fun t_1 => … * ((dd k) u) (Z t x)) … 0
      refine (((((sc (G_line k a 0 x.1) (-sin t)).fun_mul (sc (dd_line k u (x.1+A)) (-sin t))).fun_mul (sc (G_line k a 0 x.2) (cos t))).mul_const (dd k u (Z t x))).congr_deriv (by simp [D, W]; ring)).congr_of_eventuallyEq (.of_forall fun r => ?_)
      --> r : ℝ
      --> ⊢ … r = (fun y => G a 0 (x.1 + (y * -sin t) • ee k) * u (x.1 + A + (y * -sin t) • ee k) * G a 0 (x.2 + (y * cos t) • ee k) * ((dd k) u) (Z t x)) r
      simp [W, smul_smul, add_right_comm _ A]
    --> z : HI volume (fun x => -2 * a * D k t x - sin t * (G a 0 x.1 * ((dd k) u) (x.1 + A) * G a 0 x.2 * ((dd k) u) (Z t x))) 0
    have q := (p (dd k u)).prod g
    --> q : HI volume (fun x => G a 0 x.1 * ((dd k) u) (x.1 + A) * ((dd k) u) (x.1 + A) * G a 0 x.2) (((pot (gs a A)) ((dd k) u)) ((dd k) u) * vol a)
    have := ((((HI.of (iD k t)).mul (2*a)).add z).add ((q.add (rot_I q (cos_sq_add_sin_sq t))).mul (sin t/2))).pos fun x => by
      --> x : Space × Space  ⊢ (long)
      have e : G a 0 (cos t • x.1+sin t • x.2)*G a 0 (sin t • x.1-cos t • x.2) = G a 0 x.1*G a 0 x.2 := by
        simp only [G, ← exp_add, nsq]; congr 1; simp; have := cos_sq_add_sin_sq t; clear * - this; /-> this : cos t ^ 2 + sin t ^ 2 = 1  ⊢ (long) -/ grind
      have : 0 ≤ sin t/2*(G a 0 x.1*G a 0 x.2)*(dd k u (x.1+A)-dd k u (Z t x))^2 := by unfold G; /-> ⊢ 0 ≤ sin t / 2 * (rexp (-a * ‖x.1 - 0‖ ^ 2) * rexp (-a * ‖x.2 - 0‖ ^ 2)) * … -/ positivity
      simp only [Z] at this ⊢
      --> this : 0 ≤ sin t / 2 * (G a 0 x.1 * G a 0 x.2) * (((dd k) u) (x.1 + A) - ((dd k) u) (cos t • x.1 + sin t • x.2 + A)) ^ 2
      --> ⊢ 0 ≤ 2 * a * D k t x + (-2 * a * D k t x - sin t * (G a 0 x.1 * ((dd k) u) (x.1 + A) * G a 0 x.2 * ((dd k) u) (cos t • x.1 + sin t • x.2 + A))) + sin t / 2 * (G a 0 x.1 * ((dd k) u) (x.1 + A) * ((dd k) u) (x.1 + A) * G a 0 x.2 + G a 0 (cos t • x.1 + sin t • x.2) * ((dd k) u) (cos t • x.1 + sin t • x.2 + A) * ((dd k) u) (cos t • x.1 + sin t • x.2 + A) * G a 0 (sin t • x.1 - cos t • x.2))
      linear_combination this - sin t/2*dd k u (cos t • x.1+sin t • x.2+A)^2*e
    --> this : 0 ≤ (2 * a * ∫ (x : Space × Space), D k t x) + 0 + sin t / 2 * (((pot (gs a A)) ((dd k) u)) ((dd k) u) * vol a + ((pot (gs a A)) ((dd k) u)) ((dd k) u) * vol a)
    field_simp; /-> ⊢ 0 * 2 * a ≤ (∫ (x : Space × Space), D k t x) * 2 * a + sin t * vol a * ((pot (gs a A)) ((dd k) u)) ((dd k) u) -/ linarith
  have dd' (t) := (d t).fun_sub (((hasDerivAt_cos t).mul_const (vol a/(2*a))).mul_const (∑ k, pot (gs a A) (dd k u) (dd k u)))
  --> dd' : ∀ (t : ℝ), HasDerivAt (fun i => (∫ (x : Space × Space), W x * u (Z i x)) - cos i * (vol a / (2 * a)) * ∑ k, ((pot (gs a A)) ((dd k) u)) ((dd k) u)) ((∑ k, ∫ (x : Space × Space), D k t x) - -sin t * (vol a / (2 * a)) * ∑ k, ((pot (gs a A)) ((dd k) u)) ((dd k) u)) t
  obtain ⟨t, ht, e⟩ := exists_hasDerivAt_eq_slope _ _ pi_div_two_pos (fun t _ => (dd' t).continuousAt.continuousWithinAt) fun t _ => dd' t
  --> t : ℝ;  ht : t ∈ Set.Ioo 0 (π / 2)
  --> e : (∑ k, ∫ (x : Space × Space), D k t x) - -sin t * (vol a / (2 * a)) * ∑ k, ((pot (gs a A)) ((dd k) u)) ((dd k) u) = ((∫ (x : Space × Space), W x * u (Z (π / 2) x)) - cos (π / 2) * (vol a / (2 * a)) * ∑ k, ((pot (gs a A)) ((dd k) u)) ((dd k) u) - ((∫ (x : Space × Space), W x * u (Z 0 x)) - cos 0 * (vol a / (2 * a)) * ∑ k, ((pot (gs a A)) ((dd k) u)) ((dd k) u))) / (π / 2 - 0)
  have s := sum_nonneg (s := univ) fun k _ => l k t (sin_nonneg_of_nonneg_of_le_pi ht.1.le (by linarith [ht.2, pi_pos]))
  --> s : 0 ≤ ∑ i, ((∫ (x : Space × Space), D i t x) + sin t * (vol a / (2 * a)) * ((pot (gs a A)) ((dd i) u)) ((dd i) u))
  rw [sum_add_distrib, ← mul_sum] at s
  --> s : 0 ≤ (∑ x, ∫ (x_1 : Space × Space), D x t x_1) + sin t * (vol a / (2 * a)) * ∑ i, …
  have e0 : ∫ x, W x*u (Z 0 x) = _ := (((p u).prod g).cg (fun x => by simp [W, Z]; ring) rfl).2
  --> e0 : ∫ (x : Space × Space), W x * u (Z 0 x) = ((pot (gs a A)) u) u * vol a
  have e1 : ∫ x, W x*u (Z (π/2) x) = _ := ((m.prod m).cg (fun x => by simp [W, Z]; ring) rfl).2
  --> e1 : ∫ (x : Space × Space), W x * u (Z (π / 2) x) = (ip (gs a A)) u * (ip (gs a A)) u
  simp only [neg_mul, sub_neg_eq_add, e0, e1, cos_zero, cos_pi_div_two, sub_zero] at e
  --> e : … + sin t * (vol a / (2 * a)) * … = ((ip (gs a A)) u * (ip (gs a A)) u - 0 * (vol a / (2 * a)) * … - (((pot (gs a A)) u) u * vol a - 1 * (vol a / (2 * a)) * …)) / (π / 2)
  rw [e, le_div_iff₀ pi_div_two_pos] at s
  --> s : 0 * (π / 2) ≤ (ip (gs a A)) u * (ip (gs a A)) u - 0 * (vol a / (2 * a)) * ∑ k, ((pot (gs a A)) ((dd k) u)) ((dd k) u) - (((pot (gs a A)) u) u * vol a - 1 * (vol a / (2 * a)) * ∑ k, ((pot (gs a A)) ((dd k) u)) ((dd k) u))
  apply le_of_mul_le_mul_right _ (vol_pos ha)
  --> ⊢ ((pot (gs a A)) u) u * vol a ≤ ((ip (gs a A)) u ^ 2 / vol a + …) * vol a
  rw [add_mul, div_mul_cancel₀ _ (vol_pos ha).ne']; /-> ⊢ ((pot (gs a A)) u) u * vol a ≤ (ip (gs a A)) u ^ 2 + (1 / (2 * a) * …) * vol a -/ linear_combination s
section
open FourierTransform
def cx : Sw →L[ℝ] SchwartzMap Space ℂ := SchwartzMap.postcompCLM Complex.ofRealCLM
lemma cx_eq (u x) : cx u x = u x := rfl
def ft : Sw →L[ℝ] SchwartzMap Space ℂ := (fourierCLM ℝ (SchwartzMap Space ℂ)).comp cx
lemma ft_eq (u) : ft u = 𝓕 (cx u) := rfl
lemma ft_sq (u) : HI volume (fun x => ‖ft u x‖^2) (ip u u) :=
  ⟨((ft u).memLp 2).norm.integrable_sq, by rw [ft_eq, SchwartzMap.integral_norm_sq_fourier, ← (ip_I u u).2]; /-> ⊢ ∫ (x : Space), ‖(cx u) x‖ ^ 2 = ∫ (x : Space), (fun x => u x * u x) x -/ simp [cx_eq, sq]⟩
lemma ft_ip (u v) : HI volume (fun x => inner ℝ (ft u x) (ft v x)) (ip u v) :=
  ((((ft_sq (u+v)).sub (ft_sq u)).sub (ft_sq v)).mul (1/2)).cg (fun x => by rw [map_add, SchwartzMap.add_apply, norm_add_sq_real]; ring) (by simp [ip_symm v u]; /-> ⊢ (ip u) v = 2⁻¹ * ((ip u) u + (ip u) v + ((ip u) v + (ip v) v) - (ip u) u - (ip v) v) -/ ring)
lemma ft_dd (k u x) : ‖ft (dd k u) x‖^2 = 4*π^2*x k^2*‖ft u x‖^2 := by
  have : cx (dd k u) = LineDeriv.lineDerivOp (ee k) (cx u) := by
    ext y; /-> y : Space  ⊢ (cx ((dd k) u)) y = (LineDeriv.lineDerivOp (ee k) (cx u)) y -/ exact (dd_line k u y).ofReal_comp.unique ((cx u).differentiableAt.hasFDerivAt.hasLineDerivAt (ee k))
  have t : (inner ℝ · (ee k)).HasTemperateGrowth := by fun_prop
  rw [ft_eq, this, SchwartzMap.fourier_lineDerivOp_eq, ← ft_eq, SchwartzMap.smul_apply, SchwartzMap.smulLeftCLM_apply_apply t]
  --> ⊢ ‖(2 * ↑π * Complex.I) • inner ℝ x (ee k) • (ft u) x‖ ^ 2 = 4 * π ^ 2 * x.ofLp k ^ 2 * ‖(ft u) x‖ ^ 2
  simp [ee, EuclideanSpace.inner_single_right, mul_pow]; /-> ⊢ 2 ^ 2 * π ^ 2 * (x.ofLp k ^ 2 * ‖(ft u) x‖ ^ 2) = 4 * π ^ 2 * x.ofLp k ^ 2 * ‖(ft u) x‖ ^ 2 -/ ring
lemma ft_gs {a} (h : 0 < a) (A x) : ft (gs a A) x = (vol a*exp (-(π^2*‖x‖^2)/a)) • Complex.exp (-2*π*Complex.I*(inner ℝ A x : ℝ)) := by
  have v : ((π:ℂ)/a)^((3:ℂ)/2) = (vol a : ℝ) := by
    rw [vol, sqrt_eq_rpow, ← rpow_one_add' (by positivity) (by norm_num), Complex.ofReal_cpow (by positivity)]; /-> ⊢ (↑π / ↑a) ^ (3 / 2) = ↑(π / a) ^ ↑(1 + 1 / 2) -/ norm_num
  have f := fourier_gaussian_innerProductSpace (b := a) h x
  --> f : 𝓕 (fun v => Complex.exp (-↑a * ↑‖v‖ ^ 2)) x = (↑π / ↑a) ^ (↑(Module.finrank ℝ Space) / 2) * Complex.exp (-↑π ^ 2 * ↑‖x‖ ^ 2 / ↑a)
  rw [ft_eq, SchwartzMap.fourier_coe, Real.fourier_eq', ← integral_add_right_eq_self _ A]
  --> ⊢ ∫ (x_1 : Space), Complex.exp (↑(-2 * π * inner ℝ (x_1 + A) x) * Complex.I) • (cx (gs a A)) (x_1 + A) ∂volume = …
  rw [Real.fourier_eq'] at f
  --> f : ∫ (v : Space), Complex.exp (↑(-2 * π * inner ℝ v x) * Complex.I) • Complex.exp (-↑a * ↑‖v‖ ^ 2) = …
  have f := congrArg (· * Complex.exp (-2*π*Complex.I*(inner ℝ A x : ℝ))) f
  --> f : (∫ (v : Space), …) * Complex.exp (-2 * ↑π * Complex.I * ↑(inner ℝ A x)) = … * Complex.exp (-2 * ↑π * Complex.I * ↑(inner ℝ A x))
  simp only [← integral_mul_const] at f
  --> f : ∫ (a_1 : Space), Complex.exp (↑(-2 * π * inner ℝ a_1 x) * Complex.I) • Complex.exp (-↑a * ↑‖a_1‖ ^ 2) * … = …
  refine Eq.trans ?_ (f.trans ?_)
  --> ⊢ … = ∫ (a_1 : Space), Complex.exp (↑(-2 * π * inner ℝ a_1 x) * Complex.I) • Complex.exp (-↑a * ↑‖a_1‖ ^ 2) * …
  · congr 1; ext y; simp [cx_eq, gs_eq h, G, inner_add_left, ← Complex.exp_add]; congr 1; /-> y : Space  ⊢ -(2 * ↑π * (↑(inner ℝ y x) + ↑(inner ℝ A x)) * Complex.I) + -(↑a * ↑‖y‖ ^ 2) = -(2 * ↑π * ↑(inner ℝ y x) * Complex.I) + -(↑a * ↑‖y‖ ^ 2) + -(2 * ↑π * Complex.I * ↑(inner ℝ A x)) -/ ring
  --> ⊢ (↑π / ↑a) ^ (↑(Module.finrank ℝ Space) / 2) * Complex.exp (-↑π ^ 2 * ↑‖x‖ ^ 2 / ↑a) * … = (vol a * rexp (-(π ^ 2 * ‖x‖ ^ 2) / a)) • Complex.exp (-2 * ↑π * Complex.I * ↑(inner ℝ A x))
  · simp [v]
end
def hk (a : ℝ) (A : Space) (b : ℝ) (B : Space) (t : ℝ) := vol a*vol b*(vol (π^2*(1/a+1/b+t))*exp (-‖B-A‖^2/(1/a+1/b+t)))
lemma ft_heat {a b t} (ha : 0 < a) (hb : 0 < b) (ht : 0 ≤ t) (A B) : HI volume (fun x => exp (-t*(π*‖x‖)^2)*inner ℝ (ft (gs a A) x) (ft (gs b B) x)) (hk a A b B t) := by
  have hc : 0 < a/(1+a*t) := by positivity
  have v := vol_pos hc
  --> v : 0 < vol (a / (1 + a * t))
  refine ((ft_ip (gs (a/(1+a*t)) A) (gs b B)).mul (vol a/vol (a/(1+a*t)))).cg (fun x => ?_) ?_
  --> x : Space
  --> ⊢ … = vol a / vol (a / (1 + a * t)) * inner ℝ ((ft (gs (a / (1 + a * t)) A)) x) ((ft (gs b B)) x)
  · rw [ft_gs ha, ft_gs hc, real_inner_smul_left, real_inner_smul_left, show -(π^2*‖x‖^2)/(a/(1+a*t)) = -t*(π*‖x‖)^2 + -(π^2*‖x‖^2)/a by field_simp; ring, exp_add]
    --> ⊢ rexp (-t * (π * ‖x‖) ^ 2) * (vol a * rexp (-(π ^ 2 * ‖x‖ ^ 2) / a) * inner ℝ (Complex.exp (-2 * ↑π * Complex.I * ↑(inner ℝ A x))) ((ft (gs b B)) x)) = vol a / vol (a / (1 + a * t)) * (vol (a / (1 + a * t)) * (rexp (-t * (π * ‖x‖) ^ 2) * rexp (-(π ^ 2 * ‖x‖ ^ 2) / a)) * inner ℝ (Complex.exp (-2 * ↑π * Complex.I * ↑(inner ℝ A x))) ((ft (gs b B)) x))
    generalize vol (a/(1+a*t)) = w at *
    --> w : ℝ;  v : 0 < w  ⊢ … = vol a / w * (w * … * …)
    field_simp
  --> ⊢ hk a A b B t = vol a / vol (a / (1 + a * t)) * (ip (gs (a / (1 + a * t)) A)) (gs b B)
  · have e := vol_mul (c := a/(1+a*t)) (a := a/(1+a*t)+b) (b := π) (d := π*b*(1/a+1/b+t)) (by positivity) hc (by field_simp; /-> ⊢ a + (1 + a * t) * b = b + a + a * t * b -/ ring)
    --> e : vol (a / (1 + a * t) + b) * vol π = vol (a / (1 + a * t)) * vol (π * b * (1 / a + 1 / b + t))
    have e2 := vol_mul (a := π) (b := π*b*(1/a+1/b+t)) (d := π^2*(1/a+1/b+t)) pi_pos hb (by ring)
    --> e2 : vol π * vol (π * b * (1 / a + 1 / b + t)) = vol b * vol (π ^ 2 * (1 / a + 1 / b + t))
    have o : vol π = 1 := by simp [vol]
    rw [o] at e e2; rw [mul_one] at e; rw [one_mul] at e2
    --> e : vol (a / (1 + a * t) + b) = vol (a / (1 + a * t)) * vol (π * b * (1 / a + 1 / b + t))
    --> e2 : vol (π * b * (1 / a + 1 / b + t)) = vol b * vol (π ^ 2 * (1 / a + 1 / b + t))
    rw [ip_gs hc hb, ov, e, e2, hk, G, show -(a/(1+a*t)*b/(a/(1+a*t)+b))*‖B-A‖^2 = -‖B-A‖^2/(1/a+1/b+t) by field_simp; /-> ⊢ -(‖B - A‖ ^ 2 * (b + a + a * t * b)) = -((a + (1 + a * t) * b) * ‖B - A‖ ^ 2) -/ ring]
    --> ⊢ vol a * vol b * (vol (π ^ 2 * (1 / a + 1 / b + t)) * rexp (-‖B - A‖ ^ 2 / (1 / a + 1 / b + t))) = vol a / vol (a / (1 + a * t)) * (rexp (-‖B - A‖ ^ 2 / (1 / a + 1 / b + t)) * (vol (a / (1 + a * t)) * (vol b * vol (π ^ 2 * (1 / a + 1 / b + t)))))
    generalize vol (a/(1+a*t)) = w at *
    --> w : ℝ;  v : 0 < w;  e : vol (a / (1 + a * t) + b) = w * vol (π * b * (1 / a + 1 / b + t))
    --> ⊢ … = vol a / w * (… * (w * …))
    field_simp
def GI (k : Space → ℝ) (u v : Sw) (r : ℝ) := HI volume (fun x => k x*inner ℝ (ft u x) (ft v x)) r
lemma GI.symm {k u v r} (h : GI k u v r) : GI k v u r := HI.cg h (fun x => by rw [real_inner_comm]) rfl
def lc (n : ℕ) (c : ℕ → ℝ) (f : ℕ → Sw) : Sw := ∑ i ∈ range n, c i • f i
lemma lc_eq (n c f x) : lc n c f x = ∑ i ∈ range n, c i*f i x := by simp [lc]
lemma GI.lc {k n f v} {r : ℕ → ℝ} (c) (h : ∀ i ∈ range n, GI k (f i) v (r i)) : GI k (lc n c f) v (∑ i ∈ range n, c i*r i) :=
  (HI.sum _ fun i hi => HI.mul (h i hi) (c i)).cg (fun x => by
    --> ⊢ k x * inner ℝ ((ft (_root_.lc n c f)) x) ((ft v) x) = ∑ i ∈ range n, c i * (k x * inner ℝ ((ft (f i)) x) ((ft v) x))
    simp only [_root_.lc, map_sum, map_smul, SchwartzMap.sum_apply, SchwartzMap.smul_apply, sum_inner, real_inner_smul_left, mul_sum, mul_left_comm]) rfl
lemma green {k r v μ} (h : GI k r r v) (m : 0 < μ) (l : ∀ x, 1 ≤ k x*(2*(π*‖x‖)^2+μ)) (u) : 2*ip r u ≤ kin u u+μ*ip u u+v := by
  rw [kin_eq]
  --> ⊢ 2 * (ip r) u ≤ 1 / 2 * ∑ k, (ip ((dd k) u)) ((dd k) u) + μ * (ip u) u + v
  refine ((ft_ip r u).mul 2).le ((((HI.sum univ fun k _ => ft_sq (dd k u)).mul _).add ((ft_sq u).mul μ)).add h) fun x => ?_
  --> x : Space
  --> ⊢ 2 * inner ℝ ((ft r) x) ((ft u) x) ≤ 1 / 2 * ∑ i, ‖(ft ((dd i) u)) x‖ ^ 2 + μ * ‖(ft u) x‖ ^ 2 + k x * inner ℝ ((ft r) x) ((ft r) x)
  have e : 1/2*∑ k, ‖ft (dd k u) x‖^2+μ*‖ft u x‖^2 = (2*(π*‖x‖)^2+μ)*‖ft u x‖^2 := by simp only [ft_dd, Fin.sum_univ_three, mul_pow, nsq]; /-> ⊢ 1 / 2 * (4 * π ^ 2 * x.ofLp 0 ^ 2 * ‖(ft u) x‖ ^ 2 + 4 * π ^ 2 * x.ofLp 1 ^ 2 * ‖(ft u) x‖ ^ 2 + 4 * π ^ 2 * x.ofLp 2 ^ 2 * ‖(ft u) x‖ ^ 2) + μ * ‖(ft u) x‖ ^ 2 = (2 * (π ^ 2 * (x.ofLp 0 ^ 2 + x.ofLp 1 ^ 2 + x.ofLp 2 ^ 2)) + μ) * ‖(ft u) x‖ ^ 2 -/ ring
  rw [e]
  --> ⊢ 2 * inner ℝ ((ft r) x) ((ft u) x) ≤ (2 * (π * ‖x‖) ^ 2 + μ) * ‖(ft u) x‖ ^ 2 + k x * inner ℝ ((ft r) x) ((ft r) x)
  have p : 0 < 2*(π*‖x‖)^2+μ := by positivity
  have l := l x
  --> l : 1 ≤ k x * (2 * (π * ‖x‖) ^ 2 + μ)
  generalize 2*(π*‖x‖)^2+μ = d at *
  --> d : ℝ;  e : 1 / 2 * ∑ k, ‖(ft ((dd k) u)) x‖ ^ 2 + μ * ‖(ft u) x‖ ^ 2 = d * ‖(ft u) x‖ ^ 2;  p : 0 < d
  --> l : 1 ≤ k x * d
  --> ⊢ 2 * inner ℝ ((ft r) x) ((ft u) x) ≤ d * ‖(ft u) x‖ ^ 2 + k x * inner ℝ ((ft r) x) ((ft r) x)
  rw [real_inner_self_eq_norm_sq]
  --> ⊢ 2 * inner ℝ ((ft r) x) ((ft u) x) ≤ d * ‖(ft u) x‖ ^ 2 + k x * ‖(ft r) x‖ ^ 2
  apply le_of_mul_le_mul_left _ p
  --> ⊢ d * (2 * inner ℝ ((ft r) x) ((ft u) x)) ≤ d * (d * ‖(ft u) x‖ ^ 2 + k x * ‖(ft r) x‖ ^ 2)
  nlinarith [mul_le_mul_of_nonneg_left (real_inner_le_norm (ft r x) (ft u x)) p.le, sq_nonneg (d*‖ft u x‖-‖ft r x‖), mul_le_mul_of_nonneg_left l (sq_nonneg ‖ft r x‖)]
end

end
section
open MeasureTheory Real Finset Filter Topology Function
noncomputable section
abbrev Cf := Fin 9 → Space
def bb (y : Space) : ℝ := ((1+‖y‖)^4)⁻¹
lemma bb_pos (y) : 0 < bb y := by unfold bb; positivity
lemma bb_le (y) : bb y ≤ 1 := inv_le_one_of_one_le₀ (one_le_pow₀ (by simp))
lemma bb_bd : Bd bb := ⟨by unfold bb; fun_prop, 1, fun y => by rw [abs_of_pos (bb_pos y)]; /-> ⊢ bb y ≤ 1 -/ exact bb_le y⟩
lemma bb_int : Integrable bb := (integrable_one_add_norm (E := Space) (r := 4) (by norm_num)).congr (ae_of_all _ fun x => by simp [bb])
def BB (x : Cf) := ∏ i, bb (x i)
lemma BB_int : Integrable BB := Integrable.fintype_prod fun _ => bb_int
lemma BB_up (x i y) : BB (update x i y) = BB (update x i 0)*bb y := by
  simp only [BB, apply_update (fun _ => bb), prod_update_of_mem (mem_univ i)]; rw [show bb 0 = 1 by simp [bb]]; /-> ⊢ bb y * ∏ k ∈ univ \ {i}, bb (x k) = (1 * ∏ k ∈ univ \ {i}, bb (x k)) * bb y -/ ring
lemma BB_pos (x) : 0 < BB x := prod_pos fun _ _ => bb_pos _
def Dm (F : Cf → ℝ) := Measurable F ∧ ∃ C, ∀ x, |F x| ≤ C*BB x
lemma sw_dec {E : Type} [NormedAddCommGroup E] [NormedSpace ℝ E] (u : SchwartzMap E ℝ) (k : ℕ) : ∃ C, ∀ x, (1+‖x‖)^k*|u x| ≤ C :=
  ⟨_, fun x => by have := SchwartzMap.one_add_le_sup_seminorm_apply (𝕜 := ℝ) (m := (k,0)) le_rfl le_rfl u x; rw [norm_iteratedFDeriv_zero] at this; exact this⟩
lemma dmS (u : SchwartzMap Cf ℝ) : Dm u := by
  obtain ⟨C, c⟩ := sw_dec u 36
  --> C : ℝ;  c : ∀ (x : Cf), (1 + ‖x‖) ^ 36 * |u x| ≤ C
  refine ⟨u.continuous.measurable, C, fun x => ?_⟩
  --> x : Cf  ⊢ |u x| ≤ C * BB x
  simp only [BB, bb, prod_inv_distrib]
  --> ⊢ |u x| ≤ C * (∏ x_1, (1 + ‖x x_1‖) ^ 4)⁻¹
  rw [le_mul_inv_iff₀ (by positivity), mul_comm]
  --> ⊢ (∏ x_1, (1 + ‖x x_1‖) ^ 4) * |u x| ≤ C
  refine le_trans ?_ (c x); gcongr
  --> ⊢ ∏ x_1, (1 + ‖x x_1‖) ^ 4 ≤ (1 + ‖x‖) ^ 36
  calc _ ≤ ∏ i : Fin 9, (1+‖x‖)^4 := prod_le_prod (fun _ _ => by positivity) fun i _ => by gcongr; /-> i : Fin 9;  x✝ : i ∈ univ  ⊢ ‖x i‖ ≤ ‖x‖ -/ exact norm_le_pi_norm x i
    _ = _ := by simp [← pow_mul]
section
variable {F H : Cf → ℝ}
lemma Dm.int (h : Dm F) : Integrable F := by
  obtain ⟨m, C, c⟩ := h; /-> m : Measurable F;  C : ℝ;  c : ∀ (x : Cf), |F x| ≤ C * BB x -/ exact (BB_int.const_mul C).mono' m.aestronglyMeasurable (ae_of_all _ c)
lemma Dm.bd (h : Dm F) : Bd F := by
  obtain ⟨m, C, c⟩ := h
  --> m : Measurable F;  C : ℝ;  c : ∀ (x : Cf), |F x| ≤ C * BB x
  refine ⟨m, |C|, fun x => ?_⟩
  --> x : Cf  ⊢ |F x| ≤ |C|
  have : BB x ≤ 1 := prod_le_one (fun _ _ => (bb_pos _).le) fun _ _ => bb_le _
  nlinarith [c x, le_abs_self C, abs_nonneg C, BB_pos x]
lemma Bd.cp {X Y : Type} [MeasurableSpace X] [MeasurableSpace Y] {f : Y → ℝ} (h : Bd f) (k : X → Y) (m : Measurable k := by fun_prop) : Bd (fun x => f (k x)) := ⟨h.1.comp m, h.2.imp fun _ c _ => c _⟩
lemma Bd.par {X Y : Type} [MeasurableSpace X] [MeasureSpace Y] [SFinite (volume : Measure Y)] {f : X × Y → ℝ} (h : Bd f) {g : Y → ℝ} (m : Measurable g) (i : Integrable g) : Bd (fun x => ∫ y, g y*f (x,y)) := by
  obtain ⟨n, C, c⟩ := h
  --> n : Measurable f;  C : ℝ;  c : ∀ (x : X × Y), |f x| ≤ C
  exact ⟨((m.comp measurable_snd).mul n).stronglyMeasurable.integral_prod_right'.measurable, ∫ y, ‖g y‖*C, fun x => norm_integral_le_of_norm_le (f := fun y => g y*f (x,y)) (i.norm.mul_const C) (ae_of_all _ fun y => norm_mul_le_of_le le_rfl (c (x,y)))⟩
def spl (i : Fin 9) := (MeasurableEquiv.piFinSuccAbove (fun _ : Fin 9 => Space) i).symm
lemma spl_mp (i) : MeasurePreserving (spl i) (volume.prod volume) volume := (volume_preserving_piFinSuccAbove (fun _ : Fin 9 => Space) i).symm
lemma spl_eq (i y r) : spl i (y,r) = Fin.insertNth i y r := rfl
lemma spl_up (i y z r) : update (spl i (z,r)) i y = spl i (y,r) := by simp [spl_eq]
lemma slice {v} (h : HI volume F v) (i) (p : ∀ x, 0 ≤ ∫ y, F (update x i y)) : 0 ≤ v := by
  rw [← h.2, ← (spl_mp i).integral_comp', integral_prod_symm (fun x => F (spl i x)) ((spl_mp i).integrable_comp_of_integrable h.1)]
  --> ⊢ 0 ≤ ∫ (y : Fin 8 → Space) (x : Space), F ((spl i) (x, y))
  exact integral_nonneg fun r => by simpa [spl_up] using p (spl i (0,r))
lemma slice2 {v} (h : HI volume F v) {i j} (n : j ≠ i) (p : ∀ x, 0 ≤ ∫ y : Space × Space, F (update (update x i y.1) j y.2)) : 0 ≤ v := by
  obtain ⟨j, rfl⟩ := Fin.exists_succAbove_eq n
  --> j : Fin 8;  n : i.succAbove j ≠ i
  --> p : ∀ (x : Fin 9 → Space), 0 ≤ ∫ (y : Space × Space), F (update (update x i y.1) (i.succAbove j) y.2)
  let e : (Space × Space) × (Fin 7 → Space) ≃ᵐ Cf := (MeasurableEquiv.prodAssoc.trans ((MeasurableEquiv.refl _).prodCongr (MeasurableEquiv.piFinSuccAbove (fun _ : Fin 8 => Space) j).symm)).trans (spl i)
  have m : MeasurePreserving e (volume.prod volume) volume := (spl_mp i).comp (((MeasurePreserving.id volume).prod (volume_preserving_piFinSuccAbove (fun _ : Fin 8 => Space) j).symm).comp (measurePreserving_prodAssoc volume volume volume))
  rw [← h.2, ← m.integral_comp', integral_prod_symm (fun x => F (e x)) (m.integrable_comp_of_integrable h.1)]
  --> ⊢ 0 ≤ ∫ (y : Fin 7 → Space) (x : Space × Space), F (e (x, y))
  have q (y r) : e (y,r) = Fin.insertNth i y.1 (Fin.insertNth j y.2 r) := rfl
  refine integral_nonneg fun r => ?_
  --> r : Fin 7 → Space  ⊢ 0 r ≤ ∫ (x : Space × Space), F (e (x, r))
  simpa only [q, Fin.update_insertNth, ← Fin.insertNth_update, Pi.zero_apply] using p (e (0,r))
lemma Dm.cou (h : Dm F) (i) {R : Cf → Space} (m : Measurable R) (u : ∀ x y, R (update x i y) = R x) : Integrable (fun x => 1/‖x i-R x‖*F x) := by
  have mb : Measurable BB := by unfold BB bb; /-> ⊢ Measurable fun x => ∏ i, ((1 + ‖x i‖) ^ 4)⁻¹ -/ fun_prop
  have : Integrable (fun x => 1/‖x i-R x‖*BB x) := by
    obtain ⟨C, c⟩ := cou_bound bb_bd bb_int
    --> C : ℝ
    --> c : ∀ (R : Space), Integrable (fun x => 1 / ‖x - R‖ * bb x) volume ∧ ∫ (x : Space), ‖1 / ‖x - R‖ * bb x‖ ≤ C
    rw [← (spl_mp i).integrable_comp_emb (spl i).measurableEmbedding]
    --> ⊢ Integrable ((fun x => 1 / ‖x i - R x‖ * BB x) ∘ ⇑(spl i)) (volume.prod volume)
    have e (y r) : ((fun x => 1/‖x i-R x‖*BB x) ∘ spl i) (y,r) = 1/‖y-R (spl i (0,r))‖*bb y*∏ k, bb (r k) := by
      rw [← u (spl i (0,r)) y, spl_up, comp_apply, BB, Fin.prod_univ_succAbove _ i]; /-> ⊢ 1 / ‖(spl i) (y, r) i - R ((spl i) (y, r))‖ * (bb ((spl i) (y, r) i) * ∏ i_1, bb ((spl i) (y, r) (i.succAbove i_1))) = 1 / ‖y - R ((spl i) (y, r))‖ * bb y * ∏ k, bb (r k) -/ simp [spl_eq, mul_assoc]
    have a : AEStronglyMeasurable ((fun x => 1/‖x i-R x‖*BB x) ∘ spl i) (volume.prod volume) := (Measurable.comp (by fun_prop) (spl i).measurable).aestronglyMeasurable
    refine (integrable_prod_iff' a).2 ⟨ae_of_all _ fun r => by simp only [e]; exact (c _).1.mul_const _, ?_⟩
    --> ⊢ Integrable (fun y => ∫ (x : Space), ‖((fun x => 1 / ‖x i - R x‖ * BB x) ∘ ⇑(spl i)) (x, y)‖) volume
    refine ((Integrable.fintype_prod fun _ : Fin 8 => bb_int).norm.const_mul C).mono' a.prod_swap.norm.integral_prod_right' (ae_of_all _ fun r => ?_)
    --> r : Fin 8 → Space
    --> ⊢ ‖∫ (x : Space), ‖((fun x => 1 / ‖x i - R x‖ * BB x) ∘ ⇑(spl i)) (x, r)‖‖ ≤ C * ‖∏ i, bb (r i)‖
    rw [norm_of_nonneg (by positivity)]
    --> ⊢ ∫ (x : Space), ‖((fun x => 1 / ‖x i - R x‖ * BB x) ∘ ⇑(spl i)) (x, r)‖ ≤ C * ‖∏ i, bb (r i)‖
    simp only [e, norm_mul _ (∏ k, bb (r k)), integral_mul_const]; gcongr; /-> ⊢ ∫ (a : Space), ‖1 / ‖a - R ((spl i) (0, r))‖ * bb a‖ ≤ C -/ exact (c _).2
  obtain ⟨n, C, c⟩ := h
  --> n : Measurable F;  C : ℝ;  c : ∀ (x : Cf), |F x| ≤ C * BB x
  refine (this.const_mul C).mono' (Measurable.aestronglyMeasurable (by fun_prop)) (ae_of_all _ fun x => ?_)
  --> x : Cf  ⊢ ‖1 / ‖x i - R x‖ * F x‖ ≤ C * (1 / ‖x i - R x‖ * BB x)
  rw [mul_left_comm]; /-> ⊢ ‖1 / ‖x i - R x‖ * F x‖ ≤ 1 / ‖x i - R x‖ * (C * BB x) -/ exact norm_mul_le_of_le (by simp) (c x)
def an (i : Fin 9) (f : Sw) (F : Cf → ℝ) (x : Cf) := ∫ y, f y*F (update x i y)
@[simp] lemma an_up (i f x y) : an i f F (update x i y) = an i f F x := by simp [an]
lemma an_I (h : Dm F) (i) (f : Sw) (x) : HI volume (fun y => f y*F (update x i y)) (an i f F x) := .of ((h.bd.cp _).int f.integrable)
lemma an_bd (h : Dm F) (i f) : Bd (an i f F) := (h.bd.cp fun x : Cf × Space => update x.1 i x.2).par f.continuous.measurable f.integrable
def pj (i : Fin 9) (f : Sw) (F : Cf → ℝ) (x : Cf) := f (x i)*an i f F x
lemma Dm.p (h : Dm F) (i f) : Dm (pj i f F) := by
  refine ⟨((bdS f).mul (an_bd h i f)).1, ?_⟩
  --> ⊢ ∃ C, ∀ (x : Cf), |pj i f F x| ≤ C * BB x
  obtain ⟨m, C, c⟩ := h
  --> m : Measurable F;  C : ℝ;  c : ∀ (x : Cf), |F x| ≤ C * BB x
  obtain ⟨D, d⟩ := sw_dec f 4
  --> D : ℝ;  d : ∀ (x : Space), (1 + ‖x‖) ^ 4 * |f x| ≤ D
  refine ⟨D*(∫ y, ‖f y‖)*C, fun x => ?_⟩
  --> x : Cf  ⊢ |pj i f F x| ≤ (D * ∫ (y : Space), ‖f y‖) * C * BB x
  have a : ‖an i f F x‖ ≤ ∫ y, ‖f y‖*(C*BB (update x i 0)) := norm_integral_le_of_norm_le (f.integrable.norm.mul_const _) (ae_of_all _ fun y => norm_mul_le_of_le le_rfl ((c _).trans (by
    --> y : Space  ⊢ C * BB (update x i y) ≤ C * BB (update x i 0)
    rw [BB_up, ← mul_assoc]; /-> ⊢ C * BB (update x i 0) * bb y ≤ C * BB (update x i 0) -/ exact mul_le_of_le_one_right ((abs_nonneg _).trans (c _)) (bb_le y))))
  have b : ‖f (x i)‖ ≤ D*bb (x i) := by rw [bb, le_mul_inv_iff₀ (by positivity), mul_comm]; /-> ⊢ (1 + ‖x i‖) ^ 4 * ‖f (x i)‖ ≤ D -/ exact d _
  refine (norm_mul_le_of_le b a).trans_eq ?_
  --> ⊢ D * bb (x i) * ∫ (y : Space), ‖f y‖ * (C * BB (update x i 0)) = (D * ∫ (y : Space), ‖f y‖) * C * BB x
  have := BB_up x i (x i); rw [update_eq_self] at this
  --> this : BB x = BB (update x i 0) * bb (x i)
  rw [integral_mul_const, this]; /-> ⊢ D * bb (x i) * ((∫ (a : Space), ‖f a‖) * (C * BB (update x i 0))) = (D * ∫ (y : Space), ‖f y‖) * C * (BB (update x i 0) * bb (x i)) -/ ring
def dot (F H : Cf → ℝ) := ∫ x, F x*H x
lemma dot_I (a : Dm F) (b : Dm H) : HI volume (fun x => F x*H x) (dot F H) := .of (b.bd.int a.int)
lemma dot_symm : dot F H = dot H F := by simp [dot, mul_comm]
lemma pj_adj (a : Dm F) (b : Dm H) (i f) : dot (pj i f F) H = dot F (pj i f H) := by
  have k {F H} (a : Dm F) (b : Dm H) := slice ((dot_I a (b.p i f)).sub (dot_I b (a.p i f))) i fun x =>
    ((((an_I a i f x).mul (an i f H x)).sub ((an_I b i f x).mul (an i f F x))).cg (fun y => by simp [pj]; ring) (by ring)).2.ge
  --> k : ∀ {F H : Cf → ℝ}, Dm F → Dm H → 0 ≤ dot F (pj i f H) - dot H (pj i f F)
  rw [dot_symm]; /-> ⊢ dot H (pj i f F) = dot F (pj i f H) -/ linarith [k a b, k b a]
lemma pj_sq (a : Dm F) (b : Dm H) (i f) : dot (pj i f F) (pj i f H) = ip f f*dot F (pj i f H) := by
  rw [pj_adj a (b.p i f)]
  --> ⊢ dot F (pj i f (pj i f H)) = (ip f) f * dot F (pj i f H)
  refine (((dot_I a (b.p i f)).mul _).cg (fun x => ?_) rfl).2
  --> x : Cf  ⊢ F x * pj i f (pj i f H) x = (ip f) f * (F x * pj i f H x)
  rw [pj, an]; simp only [pj, an_up, update_self, ← mul_assoc, integral_mul_const, (ip_I f f).2]; /-> ⊢ F x * f (x i) * (ip f) f * an i f H x = (ip f) f * F x * f (x i) * an i f H x -/ ring
def an2 (i j : Fin 9) (η : Space × Space → ℝ) (F : Cf → ℝ) (x : Cf) := ∫ y, η y*F (update (update x i y.1) j y.2)
def ten (f g : Sw) (y : Space × Space) := f y.1*g y.2
lemma ten_int (f g) : Integrable (ten f g) := (f.integrable (μ := volume)).mul_prod (g.integrable (μ := volume))
lemma pj_pj (a : Dm F) {i j} (n : j ≠ i) (f g x) : pj i f (pj j g F) x = ten f g (x i,x j)*an2 i j (ten f g) F x := by
  rw [an2, Measure.volume_eq_prod, integral_prod _ ((a.bd.cp _).int (ten_int f g))]
  --> ⊢ pj i f (pj j g F) x = ten f g (x i, x j) * ∫ (x_1 : Space) (y : Space), ten f g (x_1, y) * F (update (update x i (x_1, y).1) j (x_1, y).2)
  simp only [pj, an, ten, update_of_ne n, mul_assoc, mul_left_comm _ (g (x j)), integral_const_mul]
lemma an2_swap {i j} (n : j ≠ i) (η x) : an2 i j η F x = an2 j i (fun y => η y.swap) F x := by
  rw [an2, Measure.volume_eq_prod, ← integral_prod_swap]; simp only [an2, update_comm n]; /-> ⊢ ∫ (z : Space × Space), η z.swap * F (update (update x i z.swap.1) j z.swap.2) ∂volume.prod volume = ∫ (y : Space × Space), η y.swap * F (update (update x i y.2) j y.1) -/ rfl
lemma pj_comm (a : Dm F) {i j} (n : j ≠ i) (f g) : pj i f (pj j g F) = pj j g (pj i f F) := by
  ext x; rw [pj_pj a n, pj_pj a n.symm, an2_swap n]; unfold ten; /-> x : Cf  ⊢ f (x i, x j).1 * g (x i, x j).2 * an2 j i (fun y => f y.swap.1 * g y.swap.2) F x = g (x j, x i).1 * f (x j, x i).2 * an2 j i (fun y => g y.1 * f y.2) F x -/ simp [mul_comm]
def Anti {ι : Type} [DecidableEq ι] (I : Finset ι) (F : (ι → Space) → ℝ) := ∀ i ∈ I, ∀ j ∈ I, i ≠ j → ∀ x, F (x ∘ Equiv.swap i j) = -F x
lemma pj_zero (a : Dm F) {I} (h : Anti I F) {i j} (hi : i ∈ I) (hj : j ∈ I) (n : j ≠ i) (f) : pj i f (pj j f F) = 0 := by
  ext x; rw [pj_pj a n]
  --> x : Cf  ⊢ ten f f (x i, x j) * an2 i j (ten f f) F x = 0 x
  have : an2 i j (ten f f) F x = -an2 i j (ten f f) F x := by
    conv_lhs => rw [an2_swap n]
    --> ⊢ an2 j i (fun y => ten f f y.swap) F x = -an2 i j (ten f f) F x
    rw [an2, an2, ← integral_neg]; congr 1; ext y
    --> y : Space × Space
    --> ⊢ ten f f y.swap * F (update (update x j y.1) i y.2) = -(ten f f y * F (update (update x i y.1) j y.2))
    rw [← mul_neg, ← h i hi j hj n.symm]; congr 1; /-> ⊢ ten f f y.swap = ten f f y -/ exact mul_comm _ _
    --> ⊢ F (update (update x j y.1) i y.2) = F (update (update x i y.1) j y.2 ∘ ⇑(Equiv.swap i j))
    congr 1; funext k; simp only [comp_apply, update_apply, Equiv.swap_apply_def]; /-> k : Fin 9  ⊢ (if k = i then y.2 else if k = j then y.1 else x k) = if (if k = i then j else if k = j then i else k) = j then y.2 else if (if k = i then j else if k = j then i else k) = i then y.1 else x (if k = i then j else if k = j then i else k) -/ grind
  simp [show an2 i j (ten f f) F x = 0 by linarith]
lemma ip_pos (f) : 0 ≤ ip f f := (ip_I f f).pos fun _ => mul_self_nonneg _
lemma bessel (a : Dm F) (I : Finset (Fin 9)) {f c} (hc : ip f f < c) (z : ∀ i ∈ I, ∀ j ∈ I, j ≠ i → pj i f (pj j f F) = 0) : ∑ i ∈ I, dot F (pj i f F) ≤ c*dot F F := by
  have p := ((((dot_I a a).mul (c^2)).sub ((HI.sum I fun i _ => dot_I a (a.p i f)).mul (2*c))).add (HI.sum I fun i _ => HI.sum I fun j _ => dot_I (a.p i f) (a.p j f))).pos fun x => by
    --> x : Cf
    --> ⊢ 0 ≤ c ^ 2 * (F x * F x) - 2 * c * ∑ i ∈ I, F x * pj i f F x + ∑ i ∈ I, ∑ i_1 ∈ I, pj i f F x * pj i_1 f F x
    simp only [← mul_sum, ← sum_mul]; /-> ⊢ 0 ≤ c ^ 2 * (F x * F x) - 2 * c * (F x * ∑ i ∈ I, pj i f F x) + (∑ i ∈ I, pj i f F x) * ∑ i ∈ I, pj i f F x -/ nlinarith [sq_nonneg (c*F x-∑ i ∈ I, pj i f F x)]
  --> p : 0 ≤ c ^ 2 * dot F F - 2 * c * ∑ i ∈ I, dot F (pj i f F) + ∑ i ∈ I, ∑ i_1 ∈ I, dot (pj i f F) (pj i_1 f F)
  have e : ∀ i ∈ I, ∑ j ∈ I, dot (pj i f F) (pj j f F) = ip f f*dot F (pj i f F) := fun i hi => by
    --> i : Fin 9;  hi : i ∈ I  ⊢ ∑ j ∈ I, dot (pj i f F) (pj j f F) = (ip f) f * dot F (pj i f F)
    rw [sum_eq_single_of_mem i hi, pj_sq a a]
    --> ⊢ ∀ b ∈ I, b ≠ i → dot (pj i f F) (pj b f F) = 0
    intro j hj n; rw [pj_adj a (a.p j f), z i hi j hj n]; /-> j : Fin 9;  hj : j ∈ I;  n : j ≠ i  ⊢ dot F 0 = 0 -/ simp [dot]
  rw [sum_congr rfl e, ← mul_sum] at p
  --> p : 0 ≤ c ^ 2 * dot F F - 2 * c * ∑ i ∈ I, dot F (pj i f F) + (ip f) f * ∑ i ∈ I, dot F (pj i f F)
  have c0 := (ip_pos f).trans_lt hc
  --> c0 : 0 < c
  have := mul_nonneg c0.le ((dot_I a a).pos fun _ => mul_self_nonneg _)
  --> this : 0 ≤ c * dot F F
  by_contra! q
  --> q : c * dot F F < ∑ i ∈ I, dot F (pj i f F)  ⊢ False
  nlinarith [mul_lt_mul_of_pos_left q c0, mul_lt_mul_of_pos_left hc (this.trans_lt q)]
def gam (F : Cf → ℝ) (i : Fin 9) (f g : Sw) := ∫ x, F x*(f (x i)*an i g F x)
lemma gam_I (a : Dm F) (i) (f g : Sw) : HI volume (fun x => F x*(f (x i)*an i g F x)) (gam F i f g) := .of (((bdS f).mul (an_bd a i g)).int a.int)
def Gam (F : Cf → ℝ) (i j : Fin 9) (η : Space × Space → ℝ) := ∫ x, F x*(η (x i,x j)*an2 i j η F x)
def Nice {X : Type} [MeasureSpace X] (f : X → ℝ) := Bd f ∧ Integrable f
lemma Nice.add {X : Type} [MeasureSpace X] {f g : X → ℝ} (a : Nice f) (b : Nice g) : Nice (fun x => f x+g x) := by
  obtain ⟨⟨a, C, c⟩, i⟩ := a; obtain ⟨⟨b, D, d⟩, j⟩ := b
  exact ⟨⟨a.add b, C+D, fun x => (abs_add_le _ _).trans (add_le_add (c x) (d x))⟩, i.add j⟩
lemma Nice.sum {X ι : Type} [MeasureSpace X] {f : ι → X → ℝ} (s : Finset ι) (c : ι → ℝ) (a : ∀ i, Nice (f i)) : Nice (fun x => ∑ i ∈ s, c i*f i x) := by
  induction s using Finset.cons_induction with
  --> ⊢ Nice fun x => ∑ i ∈ ∅, c i * f i x
  | empty => exact ⟨Bd.const 0, by simp⟩
  --> i : ι;  h✝ : i ∉ s;  h : Nice fun x => ∑ i ∈ s, c i * f i x
  --> ⊢ Nice fun x => ∑ i ∈ cons i s h✝, c i * f i x
  | cons i s _ h => simp only [sum_cons]; /-> ⊢ Nice fun x => c i * f i x + ∑ i ∈ s, c i * f i x -/ exact Nice.add ⟨(Bd.const _).mul (a i).1, (a i).2.const_mul _⟩ h
lemma ten_nice (f g) : Nice (ten f g) := ⟨(bdS f).mul (bdS g), ten_int f g⟩
lemma an2_I (a : Dm F) (i j) {η} (b : Nice η) (x) : HI volume (fun y : Space × Space => η y*F (update (update x i y.1) j y.2)) (an2 i j η F x) := .of ((a.bd.cp _).int b.2)
def Gd (F : Cf → ℝ) (i j : Fin 9) (η : Space × Space → ℝ) (x : Cf) := F x*(η (x i,x j)*an2 i j η F x)
lemma Gam_I (a : Dm F) (i j) {η} (b : Nice η) : HI volume (Gd F i j η) (Gam F i j η) :=
  .of (((b.1.cp _).mul ((a.bd.cp fun x : Cf × (Space × Space) => update (update x.1 i x.2.1) j x.2.2).par b.1.1 b.2)).int a.int)
lemma Gam_sl (a : Dm F) {i j} (n : j ≠ i) {η} (b : Nice η) (x) : HI volume (fun y : Space × Space => Gd F i j η (update (update x i y.1) j y.2)) (an2 i j η F x^2) := by
  refine ((an2_I a i j b x).mul (an2 i j η F x)).cg (fun y => ?_) (sq _)
  --> y : Space × Space
  --> ⊢ Gd F i j η (update (update x i y.1) j y.2) = an2 i j η F x * (η y * F (update (update x i y.1) j y.2))
  simp [Gd, an2, update_comm n, n.symm]; /-> ⊢ F (update (update x i y.1) j y.2) * (η y * ∫ (y : Space × Space), η y * F (update (update x i y.1) j y.2)) = (∫ (y : Space × Space), η y * F (update (update x i y.1) j y.2)) * … -/ ring
lemma Gam_ten (a : Dm F) {i j} (n : j ≠ i) (f g) : Gam F i j (ten f g) = dot F (pj i f (pj j g F)) := by simp only [Gam, dot, pj_pj a n]
lemma pauli1 (a : Dm F) {I} (h : Anti I F) {f c} (hc : ip f f < c) : ∑ i ∈ I, gam F i f f ≤ c*dot F F := bessel a I hc fun _ i _ j n => pj_zero a h i j n f
lemma gcond (a : Dm F) {I} (h : Anti I F) (i) {b f} (hb : 0 < ip b b) (hc : ip f f < 1) : ∑ j ∈ I.erase i, Gam F i j (ten b f) ≤ gam F i b b := by
  have := bessel (a.p i b) (I.erase i) hc fun j hj k hk n => by
    --> j : Fin 9;  hj : j ∈ I.erase i;  k : Fin 9;  hk : k ∈ I.erase i;  n : k ≠ j
    --> ⊢ pj j f (pj k f (pj i b F)) = 0
    rw [mem_erase] at hj hk
    --> hj : j ≠ i ∧ j ∈ I;  hk : k ≠ i ∧ k ∈ I
    rw [← pj_comm a hk.1, ← pj_comm (a.p k f) hj.1, pj_zero a h hj.2 hk.2 n]; ext x; /-> x : Cf  ⊢ pj i b 0 x = 0 x -/ simp [pj, an]
  --> this : ∑ i_1 ∈ I.erase i, dot (pj i b F) (pj i_1 f (pj i b F)) ≤ 1 * dot (pj i b F) (pj i b F)
  rw [one_mul, pj_sq a a] at this
  --> this : ∑ i_1 ∈ I.erase i, dot (pj i b F) (pj i_1 f (pj i b F)) ≤ (ip b) b * dot F (pj i b F)
  refine le_of_mul_le_mul_left (le_trans (le_of_eq ?_) this) hb
  --> ⊢ (ip b) b * ∑ j ∈ I.erase i, Gam F i j (ten b f) = ∑ i_1 ∈ I.erase i, dot (pj i b F) (pj i_1 f (pj i b F))
  rw [mul_sum]; refine sum_congr rfl fun j hj => ?_
  --> j : Fin 9;  hj : j ∈ I.erase i  ⊢ (ip b) b * Gam F i j (ten b f) = dot (pj i b F) (pj j f (pj i b F))
  rw [← pj_comm a (ne_of_mem_erase hj), pj_sq a (a.p j f), Gam_ten a (ne_of_mem_erase hj)]
lemma Gam_shift (a : Dm F) {I} (h : Anti I F) {i j} (hi : i ∈ I) (hj : j ∈ I) (n : j ≠ i) (b f) (t : ℝ) : Gam F i j (ten b f) = Gam F i j (ten (b+t • f) f) := by
  have z (x) : an2 i j (ten f f) F x = 0 := by
    suffices an2 i j (ten f f) F x = -an2 i j (ten f f) F x by linarith
    conv_lhs => rw [an2_swap n]
    --> ⊢ an2 j i (fun y => ten f f y.swap) F x = -an2 i j (ten f f) F x
    rw [an2, an2, ← integral_neg]; congr 1; ext y
    --> y : Space × Space
    --> ⊢ ten f f y.swap * F (update (update x j y.1) i y.2) = -(ten f f y * F (update (update x i y.1) j y.2))
    rw [← mul_neg, ← h i hi j hj n.symm]; congr 1; exact mul_comm _ _
    --> ⊢ F (update (update x j y.1) i y.2) = F (update (update x i y.1) j y.2 ∘ ⇑(Equiv.swap i j))
    congr 1; funext k; simp only [comp_apply, update_apply, Equiv.swap_apply_def]; grind
  have e (x) : an2 i j (ten (b+t • f) f) F x = an2 i j (ten b f) F x :=
    (((an2_I a i j (ten_nice b f) x).add ((an2_I a i j (ten_nice f f) x).mul t)).cg (fun y => by simp [ten]; ring) (by simp [z])).2
  have k {η ξ} (p : Nice η) (q : Nice ξ) (e : ∀ x, an2 i j η F x = an2 i j ξ F x) := slice2 ((Gam_I a i j p).sub (Gam_I a i j q)) n fun x =>
    (((Gam_sl a n p x).sub (Gam_sl a n q x)).cg (fun y => rfl) (by simp [e])).2.ge
  --> k : ∀ {η ξ : Space × Space → ℝ}, Nice η → Nice ξ → (∀ (x : Cf), an2 i j η F x = an2 i j ξ F x) → 0 ≤ Gam F i j η - Gam F i j ξ
  linarith [k (ten_nice _ _) (ten_nice _ _) e, k (ten_nice _ _) (ten_nice _ _) fun x => (e x).symm]
end
section
variable {ι : Type} [Fintype ι] [DecidableEq ι]
lemma perm_I {F : (ι → Space) → ℝ} {v} (h : HI volume F v) (σ : Equiv.Perm ι) : HI volume (fun x : ι → Space => F (x ∘ σ)) v := by
  have m := (volume_measurePreserving_piCongrLeft (fun _ : ι => Space) σ).symm
  --> m : MeasurePreserving (⇑(MeasurableEquiv.piCongrLeft (fun x => Space) σ).symm) volume volume
  exact ⟨m.integrable_comp_of_integrable h.1, (m.integral_comp' F).trans h.2⟩
def AA (I : Finset ι) (y : ι) (F : (ι → Space) → ℝ) (x : ι → Space) := F x-∑ i ∈ I, F (x ∘ Equiv.swap i y)
variable {F H : (ι → Space) → ℝ} {I J : Finset ι} {y z : ι}
lemma Nice.perm (h : Nice F) (σ : Equiv.Perm ι) : Nice (fun x : ι → Space => F (x ∘ σ)) := ⟨h.1.cp _ (measurable_pi_lambda _ fun _ => measurable_pi_apply _), (perm_I (.of h.2) σ).1⟩
lemma Nice.A (h : Nice F) (I y) : Nice (AA I y F) := by
  have := h.add (Nice.sum I (fun _ => -1) fun i => h.perm (Equiv.swap i y))
  --> this : Nice fun x => F x + ∑ i ∈ I, -1 * F (x ∘ ⇑(Equiv.swap i y))
  unfold AA; /-> ⊢ Nice fun x => F x - ∑ i ∈ I, F (x ∘ ⇑(Equiv.swap i y)) -/ simpa [sub_eq_add_neg] using this
lemma sw_conj (x : ι → Space) (i j k l : ι) : (x ∘ Equiv.swap i j) ∘ Equiv.swap k l = (x ∘ Equiv.swap (Equiv.swap i j k) (Equiv.swap i j l)) ∘ Equiv.swap i j := by
  funext m; /-> m : ι  ⊢ ((x ∘ ⇑(Equiv.swap i j)) ∘ ⇑(Equiv.swap k l)) m = (… ∘ ⇑(Equiv.swap i j)) m -/ simp only [comp_apply, (Equiv.swap i j).injective.swap_apply]
lemma Anti.keep (h : Anti J F) (d : ∀ j ∈ J, j ∉ I ∧ j ≠ y) : Anti J (AA I y F) := by
  intro i hi j hj n x
  --> i : ι;  hi : i ∈ J;  j : ι;  hj : j ∈ J;  n : i ≠ j;  x : ι → Space
  --> ⊢ AA I y F (x ∘ ⇑(Equiv.swap i j)) = -AA I y F x
  have : ∀ k ∈ I, F ((x ∘ Equiv.swap i j) ∘ Equiv.swap k y) = -F (x ∘ Equiv.swap k y) := fun k hk => by
    --> k : ι;  hk : k ∈ I  ⊢ F ((x ∘ ⇑(Equiv.swap i j)) ∘ ⇑(Equiv.swap k y)) = -F (x ∘ ⇑(Equiv.swap k y))
    rw [sw_conj, h i hi j hj n, Equiv.swap_apply_of_ne_of_ne, Equiv.swap_apply_of_ne_of_ne] <;> grind
  rw [AA, AA, sum_congr rfl this, h i hi j hj n, sum_neg_distrib]; /-> ⊢ -F x - -∑ x_1 ∈ I, F (x ∘ ⇑(Equiv.swap x_1 y)) = -(F x - ∑ i ∈ I, F (x ∘ ⇑(Equiv.swap i y))) -/ ring
lemma Anti.ins (h : Anti I F) (d : y ∉ I) : Anti (insert y I) (AA I y F) := by
  have k (i) (hi : i ∈ I) (x) : AA I y F (x ∘ Equiv.swap i y) = -AA I y F x := by
    have : ∀ k ∈ I.erase i, F ((x ∘ Equiv.swap i y) ∘ Equiv.swap k y) = -F (x ∘ Equiv.swap k y) := fun k hk => by
      --> k : ι;  hk : k ∈ I.erase i
      --> ⊢ F ((x ∘ ⇑(Equiv.swap i y)) ∘ ⇑(Equiv.swap k y)) = -F (x ∘ ⇑(Equiv.swap k y))
      rw [mem_erase] at hk
      --> hk : k ≠ i ∧ k ∈ I
      rw [← h k hk.2 i hi hk.1]; congr 1; funext m; simp only [comp_apply]; congr 1; /-> m : ι  ⊢ (Equiv.swap i y) ((Equiv.swap k y) m) = (Equiv.swap k y) ((Equiv.swap k i) m) -/ grind
    rw [AA, AA, ← add_sum_erase _ _ hi, ← add_sum_erase _ _ hi, sum_congr rfl this, sum_neg_distrib, show (x ∘ Equiv.swap i y) ∘ Equiv.swap i y = x by funext m; simp]; /-> ⊢ F (x ∘ ⇑(Equiv.swap i y)) - (F x + -∑ x_1 ∈ I.erase i, F (x ∘ ⇑(Equiv.swap x_1 y))) = -(F x - (F (x ∘ ⇑(Equiv.swap i y)) + ∑ x_1 ∈ I.erase i, F (x ∘ ⇑(Equiv.swap x_1 y)))) -/ ring
  intro i hi j hj n x
  --> i : ι;  hi : i ∈ insert y I;  j : ι;  hj : j ∈ insert y I;  n : i ≠ j;  x : ι → Space
  --> ⊢ AA I y F (x ∘ ⇑(Equiv.swap i j)) = -AA I y F x
  rcases mem_insert.1 hi with e | hi
  --> e : i = y
  · rw [e, Equiv.swap_comm]; /-> ⊢ AA I y F (x ∘ ⇑(Equiv.swap j y)) = -AA I y F x -/ exact k j (by grind) x
  --> hi : i ∈ I
  rcases mem_insert.1 hj with e | hj
  --> e : j = y
  · rw [e]; /-> ⊢ AA I y F (x ∘ ⇑(Equiv.swap i y)) = -AA I y F x -/ exact k i hi x
  --> hj : j ∈ I
  rw [show x ∘ Equiv.swap i j = ((x ∘ Equiv.swap i y) ∘ Equiv.swap j y) ∘ Equiv.swap i y by funext m; simp only [comp_apply]; congr 1; grind, k i hi, k j hj, k i hi, neg_neg]
lemma AA_dot (a : Nice F) (b : Nice H) (d : y ∉ I) (h : Anti (insert y I) H) (p : 0 ≤ ∫ x, AA I y F x*H x) : 0 ≤ ∫ x, F x*H x := by
  have i := HI.of (b.1.int a.2)
  --> i : HI volume (fun x => F x * H x) (∫ (x : ι → Space), F x * H x)
  have : ∫ x, AA I y F x*H x = _ := ((i.add (HI.sum I fun k _ => perm_I i (Equiv.swap k y))).cg (fun x => by
    --> x : ι → Space
    --> ⊢ AA I y F x * H x = F x * H x + ∑ i ∈ I, F (x ∘ ⇑(Equiv.swap i y)) * H (x ∘ ⇑(Equiv.swap i y))
    rw [AA, sub_mul, sum_mul, sub_eq_add_neg, ← sum_neg_distrib]; congr 1
    --> ⊢ ∑ x_1 ∈ I, -(F (x ∘ ⇑(Equiv.swap x_1 y)) * H x) = …
    exact sum_congr rfl fun k hk => by rw [h k (by simp [hk]) y (by simp) (by grind)]; ring) rfl).2
  --> this : ∫ (x : ι → Space), AA I y F x * H x = (∫ (x : ι → Space), F x * H x) + ∑ i ∈ I, ∫ (x : ι → Space), F x * H x
  rw [this, sum_const, nsmul_eq_mul] at p
  --> p : 0 ≤ (∫ (x : ι → Space), F x * H x) + ↑(#I) * ∫ (x : ι → Space), F x * H x
  nlinarith [I.card.cast_nonneg (α := ℝ)]
def KK (F : (ι → Space) → ℝ) (i y j z : ι) := ∫ x, F x*F ((x ∘ Equiv.swap j z) ∘ Equiv.swap i y)
lemma AA_exp (a : Nice F) : ∫ x, F x*AA J z (AA I y F) x = (KK F y y z z-∑ i ∈ I, KK F i y z z)-∑ j ∈ J, (KK F y y j z-∑ i ∈ I, KK F i y j z) := by
  have k (i j) : HI volume (fun x => F x*F ((x ∘ Equiv.swap j z) ∘ Equiv.swap i y)) (KK F i y j z) := .of (((a.perm _).perm _).1.int a.2)
  have l (j) := (k y j).sub (HI.sum I fun i _ => k i j)
  --> l : ∀ (j : ι), HI volume (fun x => F x * F ((x ∘ ⇑(Equiv.swap j z)) ∘ ⇑(Equiv.swap y y)) - ∑ i ∈ I, F x * F ((x ∘ ⇑(Equiv.swap j z)) ∘ ⇑(Equiv.swap i y))) (KK F y y j z - ∑ i ∈ I, KK F i y j z)
  refine (((l z).sub (HI.sum J fun j _ => l j)).cg (fun x => ?_) rfl).2
  --> x : ι → Space
  --> ⊢ F x * AA J z (AA I y F) x = F x * F ((x ∘ ⇑(Equiv.swap z z)) ∘ ⇑(Equiv.swap y y)) - ∑ i ∈ I, F x * F ((x ∘ ⇑(Equiv.swap z z)) ∘ ⇑(Equiv.swap i y)) - ∑ i ∈ J, (F x * F ((x ∘ ⇑(Equiv.swap i z)) ∘ ⇑(Equiv.swap y y)) - ∑ i_1 ∈ I, F x * F ((x ∘ ⇑(Equiv.swap i z)) ∘ ⇑(Equiv.swap i_1 y)))
  simp [AA, mul_sub, mul_sum]
lemma AA_pos (a : Nice F) (d : y ∉ I) (e : z ∉ J) (h : Anti J (AA I y F)) (k : Anti (insert y I) (AA J z (AA I y F))) : 0 ≤ ∫ x, F x*AA J z (AA I y F) x :=
  AA_dot a ((a.A _ _).A _ _) d k (AA_dot (a.A _ _) ((a.A _ _).A _ _) e (h.ins e) (integral_nonneg fun _ => mul_self_nonneg _))
end
abbrev I11 := Fin 9 ⊕ Fin 2
def e11 : (I11 → Space) ≃ᵐ Cf × (Space × Space) := (MeasurableEquiv.sumPiEquivProdPi fun _ : I11 => Space).trans ((MeasurableEquiv.refl _).prodCongr MeasurableEquiv.finTwoArrow)
lemma e11_mp : MeasurePreserving e11 volume (volume.prod volume) := ((MeasurePreserving.id volume).prod (volume_preserving_finTwoArrow Space)).comp (volume_measurePreserving_sumPiEquivProdPi fun _ : I11 => Space)
def nn (F : Cf → ℝ) (i : Fin 9) (η : Space × Space → ℝ) := ∫ x, F x*∫ y, η y*(F (update x i y.1)*η (x i,y.2))
open Sum in
lemma qcond {F η} (a : Dm F) (b : Nice η) {τ : ℝ} (t : τ*τ=1) (s : ∀ y z, η (z,y) = τ*η (y,z)) {I} (hI : Anti I F) :
    (∀ J, Anti J F → Disjoint I J → ∑ i ∈ I, nn F i η+∑ i ∈ J, nn F i η ≤ dot F F*(∫ y, η y*η y)+∑ j ∈ J, ∑ i ∈ I, Gam F j i η) ∧
    (τ = -1 → 4*∑ i ∈ I, nn F i η ≤ 2*(dot F F*∫ y, η y*η y)+∑ j ∈ I, ∑ i ∈ I.erase j, Gam F j i η) := by
  let P (x : I11 → Space) := F (fun i => x (inl i))*η (x (inr 0),x (inr 1))
  have p : Nice P := ⟨(a.bd.cp _).mul (b.1.cp _), e11_mp.integrable_comp_of_integrable (a.int.mul_prod b.2)⟩
  have ant {I} (h : Anti I F) : Anti (I.map Embedding.inl) P := by
    simp only [Anti, forall_mem_map, Embedding.inl_apply]
    --> ⊢ ∀ x ∈ I, ∀ x_1 ∈ I, inl x ≠ inl x_1 → ∀ (x_2 : Fin 9 ⊕ Fin 2 → Space), P (x_2 ∘ ⇑(Equiv.swap (inl x) (inl x_1))) = -P x_2
    intro i hi j hj n x
    --> i : Fin 9;  hi : i ∈ I;  j : Fin 9;  hj : j ∈ I;  n : inl i ≠ inl j;  x : Fin 9 ⊕ Fin 2 → Space
    --> ⊢ P (x ∘ ⇑(Equiv.swap (inl i) (inl j))) = -P x
    simp only [P]; rw [← neg_mul, ← h i hi j hj (by simpa using n)]
    --> ⊢ (F fun i_1 => (x ∘ ⇑(Equiv.swap (inl i) (inl j))) (inl i_1)) * η ((x ∘ ⇑(Equiv.swap (inl i) (inl j))) (inr 0), (x ∘ ⇑(Equiv.swap (inl i) (inl j))) (inr 1)) = F ((fun i => x (inl i)) ∘ ⇑(Equiv.swap i j)) * η (x (inr 0), x (inr 1))
    simp [comp_def, inl_injective.swap_apply, Equiv.swap_apply_of_ne_of_ne]
  have K (i j) (Q : Cf → Space × Space → ℝ) (q : ∀ x y, P ((Sum.elim x ![y.1,y.2] ∘ Equiv.swap j (inr 1)) ∘ Equiv.swap i (inr 0)) = Q x y) : KK P i (inr 0) j (inr 1) = ∫ x, F x*∫ y, η y*Q x y := by
    rw [KK, ← e11_mp.symm.integral_comp']
    --> ⊢ ∫ (x : Cf × Space × Space), P (e11.symm x) * P ((e11.symm x ∘ ⇑(Equiv.swap j (inr 1))) ∘ ⇑(Equiv.swap i (inr 0))) ∂volume.prod volume = …
    refine (integral_prod _ (e11_mp.symm.integrable_comp_of_integrable (((p.perm _).perm _).1.int p.2))).trans ?_
    --> ⊢ ∫ (x : Cf) (y : Space × Space), ((fun x => P x * P ((x ∘ ⇑(Equiv.swap j (inr 1))) ∘ ⇑(Equiv.swap i (inr 0)))) ∘ ⇑e11.symm) (x, y) = …
    simp only [← integral_const_mul, ← q, ← mul_assoc]; /-> ⊢ … = ∫ (x : Cf) (a : Space × Space), F x * η a * P ((Sum.elim x ![a.1, a.2] ∘ ⇑(Equiv.swap j (inr 1))) ∘ ⇑(Equiv.swap i (inr 0))) -/ rfl
  have sw (f : Space × Space → ℝ) : ∫ y, f y = ∫ y : Space × Space, f (y.2,y.1) := (integral_prod_swap f).symm
  have pe (w x y) (h : ∀ k, w (inl k) = x k) (h2 : (w (inr 0),w (inr 1)) = y) : P w = F x*η y := by simp only [P, h, h2]
  have n : True := trivial
  have k0 : KK P (inr 0) (inr 0) (inr 1) (inr 1) = dot F F*∫ y, η y*η y := by
    rw [K _ _ (fun x y => F x*η y) (by simp [P])]
    --> ⊢ ∫ (x : Cf), F x * ∫ (y : Space × Space), η y * (F x * η y) = dot F F * ∫ (y : Space × Space), η y * η y
    simp only [mul_left_comm (η _), integral_const_mul]; /-> ⊢ ∫ (x : Cf), F x * (F x * ∫ (a : Space × Space), η a * η a) = dot F F * ∫ (y : Space × Space), η y * η y -/ simp only [← mul_assoc, integral_mul_const, dot]
  have k1 (i) : KK P (inl i) (inr 0) (inr 1) (inr 1) = nn F i η := K _ _ _ (fun x y => pe _ _ _ (fun k => by simp only [comp_apply, Equiv.swap_apply_def, update_apply]; clear * - n; split_ifs <;> simp_all) (by simp [Equiv.swap_apply_def, n]))
  have k2 (i) : KK P (inr 0) (inr 0) (inl i) (inr 1) = nn F i η := by
    rw [K _ _ (fun x y => F (update x i y.2)*η (y.1,x i)) (fun x y => pe _ _ _ (fun k => by simp only [comp_apply, Equiv.swap_apply_def, update_apply]; clear * - n; split_ifs <;> simp_all) (by simp [Equiv.swap_apply_def, n])), nn]
    --> ⊢ ∫ (x : Cf), F x * ∫ (y : Space × Space), η y * (F (update x i y.2) * η (y.1, x i)) = ∫ (x : Cf), F x * ∫ (y : Space × Space), η y * (F (update x i y.1) * η (x i, y.2))
    congr 1; ext x; rw [sw]; congr 2; ext y; dsimp only; rw [s y.1 y.2, s (x i) y.2]; /-> x : Cf;  y : Space × Space  ⊢ τ * η (y.1, y.2) * (F (update x i y.1) * (τ * η (x i, y.2))) = η y * (F (update x i y.1) * η (x i, y.2)) -/ linear_combination (η y*(F (update x i y.1)*η (x i,y.2)))*t
  have k3 (i j) (n : i ≠ j) : KK P (inl i) (inr 0) (inl j) (inr 1) = Gam F j i η := by
    rw [K _ _ (fun x y => F (update (update x j y.2) i y.1)*η (x i,x j)) (fun x y => pe _ _ _ (fun k => by simp only [comp_apply, Equiv.swap_apply_def, update_apply]; clear * - n; split_ifs <;> simp_all) (by simp [Equiv.swap_apply_def, n])), Gam]
    --> ⊢ ∫ (x : Cf), F x * ∫ (y : Space × Space), η y * (F (update (update x j y.2) i y.1) * η (x i, x j)) = ∫ (x : Cf), F x * (η (x j, x i) * an2 j i η F x)
    congr 1; ext x; rw [sw, an2, ← integral_const_mul (η _)]; congr 2; ext y; dsimp only; rw [s y.1 y.2, s (x j) (x i)]
    --> x : Cf;  y : Space × Space
    --> ⊢ τ * η (y.1, y.2) * (F (update (update x j y.1) i y.2) * (τ * η (x j, x i))) = η (x j, x i) * (η y * F (update (update x j y.1) i y.2))
    linear_combination (η y*F (update (update x j y.1) i y.2)*η (x j,x i))*t
  have A1 := (ant hI).ins (y := inr 0) (by simp)
  --> A1 : Anti (insert (inr 0) (Finset.map Embedding.inl I)) (AA (Finset.map Embedding.inl I) (inr 0) P)
  constructor
  --> ⊢ ∀ (J : Finset (Fin 9)), …
  · intro J hJ d
    --> J : Finset (Fin 9);  hJ : Anti J F;  d : Disjoint I J
    have d := Finset.disjoint_left.1 d
    --> d : ∀ ⦃a : Fin 9⦄, a ∈ I → a ∉ J
    have := AA_pos (I := I.map Embedding.inl) (J := J.map Embedding.inl) (y := inr 0) (z := inr 1) p (by simp) (by simp) ((ant hJ).keep (by simp; exact fun _ a b => d b a)) (A1.keep (by simp; /-> ⊢ ∀ a ∈ I, a ∉ J -/ exact d))
    --> this : 0 ≤ ∫ (x : Fin 9 ⊕ Fin 2 → Space), P x * AA (Finset.map Embedding.inl J) (inr 1) (AA (Finset.map Embedding.inl I) (inr 0) P) x
    simp only [AA_exp p, sum_map, Embedding.inl_apply, k0, k1, k2, sum_sub_distrib] at this
    --> this : 0 ≤ (dot F F * ∫ (y : Space × Space), η y * η y) - ∑ x ∈ I, nn F x η - (∑ x ∈ J, nn F x η - ∑ x ∈ J, ∑ x_1 ∈ I, KK P (inl x_1) (inr 0) (inl x) (inr 1))
    rw [sum_congr rfl fun j (hj : j ∈ J) => sum_congr rfl fun i (hi : i ∈ I) => k3 i j fun e => d hi (e ▸ hj)] at this
    --> this : 0 ≤ … - (∑ x ∈ J, nn F x η - ∑ j ∈ J, ∑ i ∈ I, Gam F j i η)
    linarith
  --> ⊢ τ = -1 → 4 * ∑ i ∈ I, nn F i η ≤ 2 * (dot F F * ∫ (y : Space × Space), η y * η y) + ∑ j ∈ I, ∑ i ∈ I.erase j, Gam F j i η
  · rintro rfl
    --> t : -1 * -1 = 1;  s : ∀ (y z : Space), η (z, y) = -1 * η (y, z)
    have k4 : KK P (inr 0) (inr 0) (inr 0) (inr 1) = -(dot F F*∫ y, η y*η y) := by
      rw [K _ _ (fun x y => -(F x*η y)) (fun x y => by simp [P, Equiv.swap_apply_def, s y.1 y.2])]
      --> ⊢ ∫ (x : Cf), F x * ∫ (y : Space × Space), η y * -(F x * η y) = -(dot F F * ∫ (y : Space × Space), η y * η y)
      simp only [mul_neg, integral_neg, mul_left_comm (η _), integral_const_mul]; /-> ⊢ -∫ (a : Cf), F a * (F a * ∫ (a : Space × Space), η a * η a) = -(dot F F * ∫ (y : Space × Space), η y * η y) -/ simp only [← mul_assoc, integral_mul_const, dot]
    have k5 (i) : KK P (inl i) (inr 0) (inr 0) (inr 1) = -nn F i η := by
      rw [K _ _ (fun x y => F (update x i y.2)*η (x i,y.1)) (fun x y => pe _ _ _ (fun k => by simp only [comp_apply, Equiv.swap_apply_def, update_apply]; clear * - n; split_ifs <;> simp_all) (by simp [Equiv.swap_apply_def, n])), nn, ← integral_neg]
      --> ⊢ ∫ (x : Cf), F x * ∫ (y : Space × Space), η y * (F (update x i y.2) * η (x i, y.1)) = ∫ (a : Cf), -(F a * ∫ (y : Space × Space), η y * (F (update a i y.1) * η (a i, y.2)))
      congr 1; ext x; rw [sw, ← mul_neg, ← integral_neg]; congr 2; ext y; /-> x : Cf;  y : Space × Space  ⊢ η (y.2, y.1) * (F (update x i (y.2, y.1).2) * η (x i, (y.2, y.1).1)) = -(η y * (F (update x i y.1) * η (x i, y.2))) -/ simp [s y.1 y.2]
    have k6 (i) : KK P (inl i) (inr 0) (inl i) (inr 1) = -nn F i η := by
      rw [K _ _ (fun x y => F (update x i y.1)*η (y.2,x i)) (fun x y => pe _ _ _ (fun k => by simp only [comp_apply, Equiv.swap_apply_def, update_apply]; clear * - n; split_ifs <;> simp_all) (by simp [Equiv.swap_apply_def, n])), nn, ← integral_neg]
      --> ⊢ ∫ (x : Cf), F x * ∫ (y : Space × Space), η y * (F (update x i y.1) * η (y.2, x i)) = ∫ (a : Cf), -(F a * ∫ (y : Space × Space), η y * (F (update a i y.1) * η (a i, y.2)))
      congr 1; ext x; rw [← mul_neg, ← integral_neg]; congr 2; ext y; /-> x : Cf;  y : Space × Space  ⊢ η y * (F (update x i y.1) * η (y.2, x i)) = -(η y * (F (update x i y.1) * η (x i, y.2))) -/ simp [s (x i) y.2]
    have := AA_pos (I := I.map Embedding.inl) (y := inr 0) (z := inr 1) p (by simp) (by simp) A1 fun i hi j hj => A1.ins (by simp) i (mem_insert_of_mem hi) j (mem_insert_of_mem hj)
    --> this : 0 ≤ ∫ (x : Fin 9 ⊕ Fin 2 → Space), P x * AA (insert (inr 0) (Finset.map Embedding.inl I)) (inr 1) (AA (Finset.map Embedding.inl I) (inr 0) P) x
    rw [AA_exp p, sum_insert (by simp)] at this
    --> this : 0 ≤ KK P (inr 0) (inr 0) (inr 1) (inr 1) - ∑ i ∈ Finset.map Embedding.inl I, KK P i (inr 0) (inr 1) (inr 1) - (KK P (inr 0) (inr 0) (inr 0) (inr 1) - ∑ i ∈ Finset.map Embedding.inl I, KK P i (inr 0) (inr 0) (inr 1) + ∑ x ∈ Finset.map Embedding.inl I, (KK P (inr 0) (inr 0) x (inr 1) - ∑ i ∈ Finset.map Embedding.inl I, KK P i (inr 0) x (inr 1)))
    simp only [sum_map, Embedding.inl_apply, k0, k1, k2, k4, k5, sum_sub_distrib, sum_neg_distrib] at this
    --> this : 0 ≤ (dot F F * ∫ (y : Space × Space), η y * η y) - ∑ x ∈ I, nn F x η - (-(dot F F * ∫ (y : Space × Space), η y * η y) - -∑ x ∈ I, nn F x η + (∑ x ∈ I, nn F x η - ∑ x ∈ I, ∑ x_1 ∈ I, KK P (inl x_1) (inr 0) (inl x) (inr 1)))
    have e : ∀ j ∈ I, ∑ i ∈ I, KK P (inl i) (inr 0) (inl j) (inr 1) = ∑ i ∈ I.erase j, Gam F j i η-nn F j η := fun j hj => by
      --> j : Fin 9;  hj : j ∈ I
      --> ⊢ ∑ i ∈ I, KK P (inl i) (inr 0) (inl j) (inr 1) = ∑ i ∈ I.erase j, Gam F j i η - nn F j η
      rw [← add_sum_erase _ _ hj, k6, sum_congr rfl fun i hi => k3 i j (ne_of_mem_erase hi)]; /-> ⊢ -nn F j η + ∑ i ∈ I.erase j, Gam F j i η = ∑ i ∈ I.erase j, Gam F j i η - nn F j η -/ ring
    rw [sum_congr rfl e, sum_sub_distrib] at this
    --> this : 0 ≤ … - (… + (∑ x ∈ I, nn F x η - (∑ x ∈ I, ∑ i ∈ I.erase x, Gam F x i η - ∑ x ∈ I, nn F x η)))
    linarith
end

end
section
open MeasureTheory Real Finset Filter Topology Function
noncomputable section
namespace Numerics
macro "fact% " h:term:max n:num : term => do
  let mut t := h
  for _ in [1:n.getNat] do t ← `(And.right $t)
  `(And.left $t)
lemma cell (g : ℕ → ℝ) {r} (h : g 0 ≤ r) (N : ℕ) : ∃ i < N+1, g i ≤ r ∧ (N-i ≠ 0 → r ≤ g (i+1)) := by
  induction N with
  --> ⊢ ∃ i < 0 + 1, g i ≤ r ∧ (0 - i ≠ 0 → r ≤ g (i + 1))
  | zero => exact ⟨0, by simp, h, by simp⟩
  | succ N ih =>
    --> ih : ∃ i < N + 1, g i ≤ r ∧ (N - i ≠ 0 → r ≤ g (i + 1))
    --> ⊢ ∃ i < N + 1 + 1, g i ≤ r ∧ (N + 1 - i ≠ 0 → r ≤ g (i + 1))
    obtain ⟨i,a,b,c⟩ := ih
    --> i : ℕ;  a : i < N + 1;  b : g i ≤ r;  c : N - i ≠ 0 → r ≤ g (i + 1)
    by_cases k : r ≤ g (i+1)
    --> k : r ≤ g (i + 1)
    · exact ⟨i, by omega, b, fun _ => k⟩
    --> k : ¬r ≤ g (i + 1)
    · exact ⟨i+1, by omega, (not_le.1 k).le, fun _ => (k (c (by omega))).elim⟩
lemma gcell (s d : ℝ) (N : ℕ) {r} (h : 0 ≤ r) (hs : 0 ≤ s := by norm_num) (hd : 0 ≤ d := by norm_num) : ∃ i < N+1, 0 ≤ grid s d i ∧ grid s d i ≤ r ∧ (N-i ≠ 0 → r ≤ grid s d (i+1)) := by
  obtain ⟨i,a,b⟩ := cell (grid s d) (r := r) (by simpa [grid]) N
  --> i : ℕ;  a : i < N + 1;  b : grid s d i ≤ r ∧ (N - i ≠ 0 → r ≤ grid s d (i + 1))
  exact ⟨i,a,mul_nonneg hs (sub_nonneg.2 (one_le_exp (by positivity))),b⟩
lemma lo_le {a r s x t} (c) (ha : 0 ≤ a) (h : 0 ≤ r ∧ r ≤ x ∧ (t ≠ 0 → x ≤ s)) : lo c a r s t ≤ c*exp (-a*x^2) := by
  obtain ⟨p,q,u⟩ := h
  --> p : 0 ≤ r;  q : r ≤ x;  u : t ≠ 0 → x ≤ s
  unfold lo; split_ifs with b d
  --> b : c ≤ 0  ⊢ c * rexp (-a * (r * r)) ≤ c * rexp (-a * x ^ 2)
  · exact mul_le_mul_of_nonpos_left (exp_le_exp.2 (mul_le_mul_of_nonpos_left (by nlinarith) (by linarith))) b
  --> b : ¬c ≤ 0;  d : t = 0  ⊢ 0 ≤ c * rexp (-a * x ^ 2)
  · exact mul_nonneg (by linarith) (exp_pos _).le
  --> b : ¬c ≤ 0;  d : ¬t = 0  ⊢ c * rexp (-a * (s * s)) ≤ c * rexp (-a * x ^ 2)
  · exact mul_le_mul_of_nonneg_left (exp_le_exp.2 (mul_le_mul_of_nonpos_left (by nlinarith [u d]) (by linarith))) (by linarith)
def pt (f : ℕ → ℝ) : Space := !₂[f 0,f 1,f 2]
lemma pt_d (f g) : ‖pt f-pt g‖^2 = ds (f 0-g 0) (f 1-g 1) (f 2-g 2) := by rw [nsq]; simp [pt,ds,sq]
lemma vl_eq : vl = vol := rfl
lemma ker (H : Facts) {r} (h : 0 < r) : 0 < om r ∧ ww r+1/om r-dl ≤ 1/r := by
  obtain ⟨a,b,c⟩ := fact% H 4
  --> a : ∀ k < nm, oc k * oa k ≤ 0;  b : 0 < om 0
  --> c : ∀ i < 600001, (ww (grid 1e-2 2e-5 i) + 1 / om (min (grid 1e-2 2e-5 i) 20) - dl) * grid 1e-2 2e-5 (i + 1) ≤ ↑(if 600000 - i = 0 then 0 else 1)
  have m {x y} (p : 0 ≤ x) (q : x ≤ y) : om x ≤ om y := sum_le_sum fun k hk => by
    --> x y : ℝ;  p : 0 ≤ x;  q : x ≤ y;  k : ℕ;  hk : k ∈ range nm
    --> ⊢ oc k * rexp (-oa k * x ^ 2) ≤ oc k * rexp (-oa k * y ^ 2)
    have s : x^2 ≤ y^2 := by gcongr
    have := a k (mem_range.1 hk)
    --> this : oc k * oa k ≤ 0
    rcases lt_trichotomy (oc k) 0 with l|l|l
    --> l : oc k < 0
    · exact mul_le_mul_of_nonpos_left (exp_le_exp.2 (mul_le_mul_of_nonpos_left s (by nlinarith))) l.le
    --> l : oc k = 0
    · simp [l]
    --> l : 0 < oc k
    · exact mul_le_mul_of_nonneg_left (exp_le_exp.2 (mul_le_mul_of_nonneg_left s (by nlinarith))) l.le
  obtain ⟨i,hi,p,q,u⟩ := gcell 0.01 0.00002 600000 h.le
  --> i : ℕ;  hi : i < 600000 + 1;  p : 0 ≤ grid 1e-2 2e-5 i;  q : grid 1e-2 2e-5 i ≤ r
  --> u : 600000 - i ≠ 0 → r ≤ grid 1e-2 2e-5 (i + 1)
  have c := c i hi
  --> c : (ww (grid 1e-2 2e-5 i) + 1 / om (min (grid 1e-2 2e-5 i) 20) - dl) * grid 1e-2 2e-5 (i + 1) ≤ ↑(if 600000 - i = 0 then 0 else 1)
  have s0 : 0 < grid 0.01 0.00002 (i+1) := mul_pos (by norm_num) (sub_pos.2 (one_lt_exp_iff.2 (by positivity)))
  generalize grid 0.01 0.00002 (i+1) = s at c s0 u
  --> s : ℝ
  --> c : (ww (grid 1e-2 2e-5 i) + 1 / om (min (grid 1e-2 2e-5 i) 20) - dl) * s ≤ ↑(if 600000 - i = 0 then 0 else 1)
  --> s0 : 0 < s;  u : 600000 - i ≠ 0 → r ≤ s
  generalize grid 0.01 0.00002 i = g at c p q
  --> g : ℝ;  c : (ww g + 1 / om (min g 20) - dl) * s ≤ ↑(if 600000 - i = 0 then 0 else 1);  p : 0 ≤ g
  --> q : g ≤ r
  have g0 : 0 ≤ min g 20 := by positivity
  refine ⟨b.trans_le (m le_rfl h.le), ?_⟩
  --> ⊢ ww r + 1 / om r - dl ≤ 1 / r
  have e := one_div_le_one_div_of_le (b.trans_le (m le_rfl g0)) (m g0 ((min_le_left _ _).trans q))
  --> e : 1 / om r ≤ 1 / om (min g 20)
  have w : ww r ≤ ww g := sum_le_sum fun k hk => by
    --> k : ℕ;  hk : k ∈ range nw  ⊢ wc k * rexp (-wa k * r ^ 2) ≤ wc k * rexp (-wa k * g ^ 2)
    obtain ⟨x,y,-⟩ := (fact% H 2) k (mem_range.1 hk)
    --> x : 0 < wa k;  y : 0 ≤ wo k
    exact mul_le_mul_of_nonneg_left (exp_le_exp.2 (mul_le_mul_of_nonpos_left (by gcongr) (by linarith))) (mul_nonneg y (vol_pos (by positivity)).le)
  rw [← le_div_iff₀ s0] at c
  --> c : ww g + 1 / om (min g 20) - dl ≤ ↑(if 600000 - i = 0 then 0 else 1) / s
  split_ifs at c with z
  --> z : 600000 - i = 0;  c : ww g + 1 / om (min g 20) - dl ≤ ↑0 / s
  · rw [Nat.cast_zero,zero_div] at c; /-> c : ww g + 1 / om (min g 20) - dl ≤ 0 -/ linarith [one_div_pos.2 h]
  --> z : ¬600000 - i = 0;  c : ww g + 1 / om (min g 20) - dl ≤ ↑1 / s
  · linarith [one_div_le_one_div_of_le h (u z)]
def Un (n : ℕ) (r : ℝ) := ∑ j ∈ range nu, if un j = n then uc j*exp (-ua j*r^2) else 0
def Vn (n : ℕ) (r : ℝ) := ∑ k ∈ range nw, ∑ l ∈ range 3, vc k n l*exp (-va k n l*r^2)
lemma va_pos (H : Facts) {k n l} (a : k ∈ range nw) (b : n < 3) (c : l ∈ range 3) : 0 < va k n l := by
  obtain ⟨x,-,y⟩ := (fact% H 2) k (mem_range.1 a)
  --> x : 0 < wa k;  y : ∀ n < 3, ∀ l < 3, 0 < rb k n l
  have := y n b l (mem_range.1 c)
  --> this : 0 < rb k n l
  unfold va; /-> ⊢ 0 < rb k n l * (2 * wa k) / (rb k n l + 2 * wa k) -/ positivity
lemma nuc_le (H : Facts) {n r} (hn : n < 3) (h : 0 ≤ r) : (nZ n/r-(ud n+Un n r+Vn n r))*r^2 ≤ eta n := by
  have e := (fact% H 3).2.2.1 n hn
  --> e : 0 ≤ eta n
  obtain ⟨i,hi,p⟩ := gcell 0.0001 0.00002 1200000 h
  --> i : ℕ;  hi : i < 1200000 + 1
  --> p : 0 ≤ grid 1e-4 2e-5 i ∧ grid 1e-4 2e-5 i ≤ r ∧ (1200000 - i ≠ 0 → r ≤ grid 1e-4 2e-5 (i + 1))
  have c := (fact% H 5) i hi n hn
  --> c : 0 ≤ ulo n (grid 1e-4 2e-5 i) (grid 1e-4 2e-5 (i + 1)) (1200000 - i)
  generalize grid 0.0001 0.00002 (i+1) = s at c p
  --> s : ℝ;  c : 0 ≤ ulo n (grid 1e-4 2e-5 i) s (1200000 - i)
  --> p : 0 ≤ grid 1e-4 2e-5 i ∧ grid 1e-4 2e-5 i ≤ r ∧ (1200000 - i ≠ 0 → r ≤ s)
  generalize grid 0.0001 0.00002 i = g at c p
  --> g : ℝ;  c : 0 ≤ ulo n g s (1200000 - i);  p : 0 ≤ g ∧ g ≤ r ∧ (1200000 - i ≠ 0 → r ≤ s)
  generalize 1200000-i = t at c p
  --> t : ℕ;  c : 0 ≤ ulo n g s t;  p : 0 ≤ g ∧ g ≤ r ∧ (t ≠ 0 → r ≤ s)
  obtain ⟨v,a,b⟩ : ∃ v, 0 ≤ min v (v*g+(if t=0 then 0 else eta n/s)-nZ n) ∧ v ≤ ud n+Un n r+Vn n r := by
    refine ⟨_,c,add_le_add (add_le_add le_rfl (sum_le_sum fun j hj => ?_)) (sum_le_sum fun k hk => sum_le_sum fun l hl => lo_le _ (va_pos H hk hn hl).le p)⟩
    --> j : ℕ;  hj : j ∈ range nu
    --> ⊢ (if un j = n then lo (uc j) (ua j) g s t else 0) ≤ if un j = n then uc j * rexp (-ua j * r ^ 2) else 0
    split_ifs
    --> h✝ : un j = n  ⊢ lo (uc j) (ua j) g s t ≤ uc j * rexp (-ua j * r ^ 2)
    exacts [lo_le _ (H.1.2.1 j (mem_range.1 hj)).1.le p, le_rfl]
  rcases h.eq_or_lt with rfl|h
  --> h : 0 ≤ 0;  p : 0 ≤ g ∧ g ≤ 0 ∧ (t ≠ 0 → 0 ≤ s);  b : v ≤ ud n + Un n 0 + Vn n 0
  --> ⊢ (nZ n / 0 - (ud n + Un n 0 + Vn n 0)) * 0 ^ 2 ≤ eta n
  · simpa
  --> h : 0 < r
  rw [le_min_iff] at a
  --> a : 0 ≤ v ∧ 0 ≤ (v * g + if t = 0 then 0 else eta n / s) - nZ n
  have k : (if t=0 then 0 else eta n/s) ≤ eta n/r := by
    split_ifs with z
    --> z : t = 0  ⊢ 0 ≤ eta n / r
    · positivity
    --> z : ¬t = 0  ⊢ eta n / s ≤ eta n / r
    · have := p.2.2 z; /-> this : r ≤ s -/ gcongr
  have : nZ n-(ud n+Un n r+Vn n r)*r ≤ eta n/r := by nlinarith [a.1,a.2,p.2.1]
  refine le_trans (le_of_eq ?_) ((le_div_iff₀ h).1 this); /-> ⊢ (nZ n / r - (ud n + Un n r + Vn n r)) * r ^ 2 = (nZ n - (ud n + Un n r + Vn n r) * r) * r -/ field_simp
def kf (x : Space) := k0+∑ j ∈ range nk, kc j*exp (-ka j*(π*‖x‖)^2)
lemma kf_ge (H : Facts) (x) : 1 ≤ kf x*(2*(π*‖x‖)^2+mu) := by
  obtain ⟨i,hi,p⟩ := gcell 0.1 0.00001 1400000 (r := π*‖x‖) (by positivity)
  --> i : ℕ;  hi : i < 1400000 + 1
  --> p : 0 ≤ grid 0.1 1e-5 i ∧ grid 0.1 1e-5 i ≤ π * ‖x‖ ∧ (1400000 - i ≠ 0 → π * ‖x‖ ≤ grid 0.1 1e-5 (i + 1))
  have c := (fact% H 6).2 i hi
  --> c : 1 ≤ klo (grid 0.1 1e-5 i) (grid 0.1 1e-5 (i + 1)) (1400000 - i)
  have m := (fact% H 3).1
  --> m : 0 < mu
  have l : _ ≤ kf x := add_le_add le_rfl (sum_le_sum fun j hj => lo_le _ ((fact% H 6).1 j (mem_range.1 hj)) p)
  --> l : k0 + ∑ i_1 ∈ range nk, lo (kc i_1) (ka i_1) (grid 0.1 1e-5 i) (grid 0.1 1e-5 (i + 1)) (1400000 - i) ≤ kf x
  exact c.trans (mul_le_mul l (by nlinarith [p.1,p.2.1]) (by positivity) ((pos_of_mul_pos_left (one_pos.trans_le c) (by positivity)).le.trans l))
def bf (m : ℕ) (X Y Z : ℝ) := ∑ j ∈ range (ng+nu), bc m j*exp (-ba j*ds (X-bp j 0) (Y-bp j 1) (Z-bp j 2))
lemma abs3 {u v w p q r : ℝ} (a b c) (h : |u| ≤ p) (k : |v| ≤ q) (l : |w| ≤ r) : |a*u+b*v+c*w| ≤ |a| * p+|b| * q+|c| * r := by
  refine (abs_add_three _ _ _).trans ?_
  --> ⊢ |a * u| + |b * v| + |c * w| ≤ |a| * p + |b| * q + |c| * r
  simp only [abs_mul]; /-> ⊢ |a| * |u| + |b| * |v| + |c| * |w| ≤ |a| * p + |b| * q + |c| * r -/ gcongr
lemma term_le {l L d h : ℝ} (c e) (a : |l| ≤ L) (b : 0 ≤ d) (k : d ≤ h) : c*exp e*(if 0 ≤ c then 1-h else exp L-L)+c*exp e*l ≤ c*exp (e+(l-d)) := by
  rw [exp_add,← mul_assoc,← mul_add]
  --> ⊢ c * rexp e * ((if 0 ≤ c then 1 - h else rexp L - L) + l) ≤ c * rexp e * rexp (l - d)
  split_ifs with z
  --> z : 0 ≤ c  ⊢ c * rexp e * (1 - h + l) ≤ c * rexp e * rexp (l - d)
  · exact mul_le_mul_of_nonneg_left (by linarith [add_one_le_exp (l-d)]) (by positivity)
  --> z : ¬0 ≤ c  ⊢ c * rexp e * (rexp L - L + l) ≤ c * rexp e * rexp (l - d)
  refine mul_le_mul_of_nonpos_left ?_ (by nlinarith [exp_pos e])
  --> ⊢ rexp (l - d) ≤ rexp L - L + l
  have h1 : exp (l-d) ≤ exp l := exp_le_exp.2 (by linarith)
  have h2 : exp l-l ≤ exp |l|-|l| := by
    rcases le_total 0 l with s|s
    --> s : 0 ≤ l
    · rw [abs_of_nonneg s]
    --> s : l ≤ 0
    · have := self_le_sinh_iff.2 (neg_nonneg.2 s)
      --> this : -l ≤ sinh (-l)
      rw [sinh_eq,neg_neg] at this; rw [abs_of_nonpos s]; /-> this : -l ≤ (rexp (-l) - rexp l) / 2  ⊢ rexp l - l ≤ rexp (-l) - -l -/ linarith
  have h3 : exp L = exp |l| * exp (L-|l|) := by rw [← exp_add]; /-> ⊢ rexp L = rexp (|l| + (L - |l|)) -/ simp
  nlinarith [one_le_exp (abs_nonneg l), add_one_le_exp (L-|l|)]
lemma box_le (H : Facts) (m) {X Y Z x y z p q r} (a : |X-x| ≤ p) (b : |Y-y| ≤ q) (c : |Z-z| ≤ r) : box m x y z p q r ≤ bf m X Y Z := by
  let e j := -ba j*ds (x-bp j 0) (y-bp j 1) (z-bp j 2)
  let s k c := ∑ j ∈ range (ng+nu), bc m j*exp (e j)*ba j*(bp j k-c)
  have k := (abs_le.1 (abs3 (s 0 x) (s 1 y) (s 2 z) a b c)).1
  --> k : -(|s 0 x| * p + |s 1 y| * q + |s 2 z| * r) ≤ s 0 x * (X - x) + s 1 y * (Y - y) + s 2 z * (Z - z)
  suffices ∑ j ∈ range (ng+nu), bc m j*exp (e j)*(if 0 ≤ bc m j then 1-ba j*ds p q r else exp (2*ba j*(|bp j 0-x| * p+|bp j 1-y| * q+|bp j 2-z| * r))-2*ba j*(|bp j 0-x| * p+|bp j 1-y| * q+|bp j 2-z| * r))+(s 0 x*(X-x)+s 1 y*(Y-y)+s 2 z*(Z-z))*2 ≤ bf m X Y Z by
    --> this : (∑ j ∈ range (ng + nu), bc m j * rexp (e j) * if 0 ≤ bc m j then 1 - ba j * ds p q r else rexp (2 * ba j * (|bp j 0 - x| * p + |bp j 1 - y| * q + |bp j 2 - z| * r)) - 2 * ba j * (|bp j 0 - x| * p + |bp j 1 - y| * q + |bp j 2 - z| * r)) + (s 0 x * (X - x) + s 1 y * (Y - y) + s 2 z * (Z - z)) * 2 ≤ bf m X Y Z
    simp only [box,s,e] at k this ⊢; linarith
  simp only [s,sum_mul,← sum_add_distrib]
  refine sum_le_sum fun j hj => ?_
  --> j : ℕ;  hj : j ∈ range (ng + nu)
  --> ⊢ (bc m j * rexp (e j) * …) + (bc m j * rexp (e j) * ba j * (bp j 0 - x) * (X - x) + bc m j * rexp (e j) * ba j * (bp j 1 - y) * (Y - y) + bc m j * rexp (e j) * ba j * (bp j 2 - z) * (Z - z)) * 2 ≤ bc m j * rexp (-ba j * ds (X - bp j 0) (Y - bp j 1) (Z - bp j 2))
  have h := ((fact% H 7).1 j (mem_range.1 hj)).1
  --> h : 0 < ba j
  have t := term_le (l := 2*ba j*((bp j 0-x)*(X-x)+(bp j 1-y)*(Y-y)+(bp j 2-z)*(Z-z))) (L := 2*ba j*(|bp j 0-x| * p+|bp j 1-y| * q+|bp j 2-z| * r)) (d := ba j*ds (X-x) (Y-y) (Z-z)) (h := ba j*ds p q r) (bc m j) (e j)
    (by rw [abs_mul,abs_of_pos (by positivity : 0 < 2*ba j)]; gcongr 1; exact abs3 _ _ _ a b c) (by simp only [ds,← sq]; /-> ⊢ 0 ≤ ba j * ((X - x) ^ 2 + (Y - y) ^ 2 + (Z - z) ^ 2) -/ positivity)
    (by simp only [ds,← sq]; rw [← sq_abs (X-x),← sq_abs (Y-y),← sq_abs (Z-z)]; /-> ⊢ ba j * (|X - x| ^ 2 + |Y - y| ^ 2 + |Z - z| ^ 2) ≤ ba j * (p ^ 2 + q ^ 2 + r ^ 2) -/ gcongr)
  refine le_trans (le_of_eq (by ring)) (t.trans_eq ?_)
  --> ⊢ bc m j * rexp (e j + (2 * ba j * ((bp j 0 - x) * (X - x) + (bp j 1 - y) * (Y - y) + (bp j 2 - z) * (Z - z)) - ba j * ds (X - x) (Y - y) (Z - z))) = …
  congr 2; simp only [e,ds]; /-> ⊢ -ba j * ((x - bp j 0) * (x - bp j 0) + (y - bp j 1) * (y - bp j 1) + (z - bp j 2) * (z - bp j 2)) + (… - ba j * ((X - x) * (X - x) + (Y - y) * (Y - y) + (Z - z) * (Z - z))) = -ba j * ((X - bp j 0) * (X - bp j 0) + (Y - bp j 1) * (Y - bp j 1) + (Z - bp j 2) * (Z - bp j 2)) -/ ring
lemma half {X x p : ℝ} (h : |X-x| ≤ p) : |X-(x-p/2)| ≤ p/2 ∨ |X-(x+p/2)| ≤ p/2 := by
  simp only [abs_le] at *; grind
lemma tree_ok (H : Facts) {m X Y Z} (d) : ∀ {x y z p q r}, tree d m x y z p q r = 0 → |X-x| ≤ p → |Y-y| ≤ q → |Z-z| ≤ r → 0 ≤ b0 m+bf m X Y Z := by
  induction d with
  --> ⊢ ∀ {x y z p q r : ℝ}, tree 0 m x y z p q r = 0 → …
  | zero => intro x y z p q r h; rw [tree] at h; /-> x y z p q r : ℝ;  h : (if 0 = 0 then 1 else if 0 ≤ b0 m + box m x y z p q r then 0 else if 0 % 3 = 0 then tree (0 - 1) m (x - p / 2) y z (p / 2) q r + tree (0 - 1) m (x + p / 2) y z (p / 2) q r else if 0 % 3 = 1 then tree (0 - 1) m x (y - q / 2) z p (q / 2) r + tree (0 - 1) m x (y + q / 2) z p (q / 2) r else tree (0 - 1) m x y (z - r / 2) p q (r / 2) + tree (0 - 1) m x y (z + r / 2) p q (r / 2)) = 0 -/ simp at h
  | succ d ih =>
    --> ih : ∀ {x y z p q r : ℝ}, tree d m x y z p q r = 0 → |X - x| ≤ p → |Y - y| ≤ q → |Z - z| ≤ r → 0 ≤ b0 m + bf m X Y Z
    --> ⊢ ∀ {x y z p q r : ℝ}, tree (d + 1) m x y z p q r = 0 → …
    intro x y z p q r h a b c
    --> x y z p q r : ℝ;  h : tree (d + 1) m x y z p q r = 0;  a : |X - x| ≤ p;  b : |Y - y| ≤ q
    --> c : |Z - z| ≤ r
    rw [tree,if_neg (by omega),Nat.add_sub_cancel] at h
    --> h : (if 0 ≤ b0 m + box m x y z p q r then 0 else if (d + 1) % 3 = 0 then tree d m (x - p / 2) y z (p / 2) q r + tree d m (x + p / 2) y z (p / 2) q r else if (d + 1) % 3 = 1 then tree d m x (y - q / 2) z p (q / 2) r + tree d m x (y + q / 2) z p (q / 2) r else tree d m x y (z - r / 2) p q (r / 2) + tree d m x y (z + r / 2) p q (r / 2)) = 0
    split_ifs at h
    --> h✝ : 0 ≤ b0 m + box m x y z p q r;  h : 0 = 0
    · linarith [box_le H m a b c]
    --> h✝¹ : ¬0 ≤ b0 m + box m x y z p q r;  h✝ : (d + 1) % 3 = 0
    --> h : tree d m (x - p / 2) y z (p / 2) q r + tree d m (x + p / 2) y z (p / 2) q r = 0
    all_goals rw [Nat.add_eq_zero_iff] at h
    --> h : tree d m (x - p / 2) y z (p / 2) q r = 0 ∧ tree d m (x + p / 2) y z (p / 2) q r = 0
    · exact (half a).elim (ih h.1 · b c) (ih h.2 · b c)
    --> h✝¹ : ¬(d + 1) % 3 = 0;  h✝ : (d + 1) % 3 = 1
    --> h : tree d m x (y - q / 2) z p (q / 2) r = 0 ∧ tree d m x (y + q / 2) z p (q / 2) r = 0
    · exact (half b).elim (ih h.1 a · c) (ih h.2 a · c)
    --> h✝¹ : ¬(d + 1) % 3 = 0;  h✝ : ¬(d + 1) % 3 = 1
    --> h : tree d m x y (z - r / 2) p q (r / 2) = 0 ∧ tree d m x y (z + r / 2) p q (r / 2) = 0
    · exact (half c).elim (ih h.1 a b) (ih h.2 a b)
lemma cover (H : Facts) (m) (hm : m < 2) (x : Space) : 0 ≤ b0 m+∑ j ∈ range (ng+nu), bc m j*G (ba j) (pt (bp j)) x := by
  obtain ⟨a,b,c⟩ := fact% H 7
  --> a : ∀ j < ng + nu, 0 < ba j ∧ ∀ k < 3, |bp j k| ≤ 24
  --> b : ∀ m < 2, 0 ≤ b0 m + ∑ j ∈ range (ng + nu), lo (bc m j) (ba j) 1000 0 0
  --> c : ∀ i < 8, tree 150 (i / 4) (if i % 2 = 0 then 512 else -512) (if i / 2 % 2 = 0 then 512 else -512) 0 512 512 1024 = 0
  by_cases h : ∀ k, |x k| ≤ 1024
  --> h : ∀ (k : Fin 3), |x.ofLp k| ≤ 1024
  · have s (k) : ∃ i : ℕ, i < 2 ∧ |x k-(if i=0 then 512 else -512)| ≤ 512 := by
      have := abs_le.1 (h k)
      --> this : -1024 ≤ x.ofLp k ∧ x.ofLp k ≤ 1024
      rcases le_total 0 (x k) with l|l
      --> l : 0 ≤ x.ofLp k
      · exact ⟨0, by simp, by rw [if_pos rfl,abs_le]; /-> ⊢ -512 ≤ x.ofLp k - 512 ∧ x.ofLp k - 512 ≤ 512 -/ constructor <;> linarith⟩
      --> l : x.ofLp k ≤ 0
      · exact ⟨1, by simp, by rw [if_neg (by simp),abs_le]; /-> ⊢ -512 ≤ x.ofLp k - -512 ∧ x.ofLp k - -512 ≤ 512 -/ constructor <;> linarith⟩
    obtain ⟨i,hi,p⟩ := s 0
    --> i : ℕ;  hi : i < 2;  p : |x.ofLp 0 - if i = 0 then 512 else -512| ≤ 512
    obtain ⟨j,hj,q⟩ := s 1
    --> j : ℕ;  hj : j < 2;  q : |x.ofLp 1 - if j = 0 then 512 else -512| ≤ 512
    have t := c (4*m+2*j+i) (by omega)
    --> t : tree 150 ((4 * m + 2 * j + i) / 4) (if (4 * m + 2 * j + i) % 2 = 0 then 512 else -512) (if (4 * m + 2 * j + i) / 2 % 2 = 0 then 512 else -512) 0 512 512 1024 = 0
    rw [show (4*m+2*j+i)/4=m by omega,show (4*m+2*j+i)%2=i by omega,show (4*m+2*j+i)/2%2=j by omega] at t
    --> t : tree 150 m (if i = 0 then 512 else -512) (if j = 0 then 512 else -512) 0 512 512 1024 = 0
    have := tree_ok H (Z := x 2) _ t p q (by simpa using h 2)
    --> this : 0 ≤ b0 m + bf m (x.ofLp 0) (x.ofLp 1) (x.ofLp 2)
    simp only [G,nsq]; /-> ⊢ 0 ≤ b0 m + ∑ x_1 ∈ range (ng + nu), bc m x_1 * rexp (-ba x_1 * ((x - pt (bp x_1)).ofLp 0 ^ 2 + (x - pt (bp x_1)).ofLp 1 ^ 2 + (x - pt (bp x_1)).ofLp 2 ^ 2)) -/ simpa [bf,ds,pt,sq] using this
  --> h : ¬∀ (k : Fin 3), |x.ofLp k| ≤ 1024
  · push Not at h
    --> h : ∃ k, 1024 < |x.ofLp k|
    obtain ⟨k,h⟩ := h
    --> k : Fin 3;  h : 1024 < |x.ofLp k|
    refine (b m hm).trans (add_le_add le_rfl (sum_le_sum fun j hj => ?_))
    --> j : ℕ;  hj : j ∈ range (ng + nu)  ⊢ lo (bc m j) (ba j) 1000 0 0 ≤ bc m j * G (ba j) (pt (bp j)) x
    obtain ⟨p,q⟩ := a j (mem_range.1 hj)
    --> p : 0 < ba j;  q : ∀ k < 3, |bp j k| ≤ 24
    refine lo_le _ p.le ⟨by norm_num,?_,by simp⟩
    --> ⊢ 1000 ≤ ‖x - pt (bp j)‖
    have e : (x-pt (bp j)) k = x k-bp j k := by fin_cases k <;> rfl
    have := PiLp.norm_apply_le (x-pt (bp j)) k
    --> this : ‖(x - pt (bp j)).ofLp k‖ ≤ ‖x - pt (bp j)‖
    rw [e,norm_eq_abs] at this
    --> this : |x.ofLp k - bp j ↑k| ≤ ‖x - pt (bp j)‖
    linarith [q k k.2,abs_sub_abs_le_abs_sub (x k) (bp j k)]
def li (n : ℕ) (y c : ℕ → ℝ) := ∑ j ∈ range n, c j*y j
def qd (n : ℕ) (y : ℕ → ℝ) (M : ℕ → ℕ → ℝ) := ∑ i ∈ range n, ∑ j ∈ range n, y i*M i j*y j
macro "sc" : tactic => `(tactic| repeat' ((with_reducible_and_instances apply Finset.sum_congr rfl); intro _ _))
section
variable (n : ℕ) (y a b : ℕ → ℝ) (M K : ℕ → ℕ → ℝ) (c : ℝ) (s : Finset ℕ)
lemma li_add : li n y (fun j => a j+b j) = li n y a+li n y b := by simp [li,add_mul,sum_add_distrib]
lemma li_sub : li n y (fun j => a j-b j) = li n y a-li n y b := by simp [li,sub_mul]
lemma li_mul : li n y (fun j => c*a j) = c*li n y a := by simp [li,mul_sum,mul_assoc]
lemma li_sum : li n y (fun j => ∑ k ∈ s, M k j) = ∑ k ∈ s, li n y (M k) := by simp only [li,sum_mul]; exact sum_comm
lemma qd_add : qd n y (fun i j => M i j+K i j) = qd n y M+qd n y K := by simp [qd,add_mul,mul_add,sum_add_distrib]
lemma qd_sub : qd n y (fun i j => M i j-K i j) = qd n y M-qd n y K := by simp [qd,sub_mul,mul_sub]
lemma qd_mul : qd n y (fun i j => c*M i j) = c*qd n y M := by simp only [qd,mul_sum]; sc; ring
lemma qd_one : qd n y (fun i j => a i*b j) = li n y a*li n y b := by simp only [qd,li,sum_mul_sum]; sc; ring
lemma qd_sum (M : ℕ → ℕ → ℕ → ℝ) : qd n y (fun i j => ∑ k ∈ s, M k i j) = ∑ k ∈ s, qd n y (M k) := by
  simp only [qd,mul_sum,sum_mul]; rw [sum_comm (s := s)]; sc; exact sum_comm
lemma qd_li : qd n y M = ∑ i ∈ range n, y i*li n y (M i) := by simp [qd,li,mul_sum,mul_assoc]
end
lemma ridge {n} {M : ℕ → ℕ → ℝ} {r : ℕ → ℝ} (h : ∀ i < n, 0 < r i) (p : psd n fun i j => M i j+if i=j then r i else 0) (v : ℕ → ℝ) : ∃ y, ∀ i < n, li n y (fun j => M i j+if i=j then 2*r i else 0) = v i := by
  let A : Matrix (Fin n) (Fin n) ℝ := .of fun i j => M i j+if i.1=j then 2*r i else 0
  let ex (y : Fin n → ℝ) (i : ℕ) := if h : i < n then y ⟨i,h⟩ else 0
  have e (y) (i : Fin n) : ex y i = y i := dif_pos i.2
  have : Injective A.mulVecLin := by
    rw [injective_iff_map_eq_zero]; intro y hy
    --> y : Fin n → ℝ;  hy : A.mulVecLin y = 0  ⊢ y = 0
    have q := p (ex y)
    have k (i : Fin n) : ∑ j : Fin n, (M i j+if i.1=j then r i else 0)*y j = -(r i*y i) := by
      have := congrFun hy i
      --> this : A.mulVecLin y i = 0 i
      simp [A,Matrix.mulVec,dotProduct,add_mul,sum_add_distrib,Fin.val_inj] at this ⊢; /-> this : ∑ x, M ↑i ↑x * y x + 2 * r ↑i * y i = 0  ⊢ ∑ x, M ↑i ↑x * y x + r ↑i * y i = -(r ↑i * y i) -/ linarith
    simp only [Finset.sum_range,e,mul_assoc,← mul_sum,k] at q
    --> q : 0 ≤ ∑ x, y x * -(r ↑x * y x)
    have l (i : Fin n) (_ : i ∈ univ) : y i* -(r i*y i) ≤ 0 := by nlinarith [h i i.2,sq_nonneg (y i)]
    ext i
    --> i : Fin n  ⊢ y i = 0 i
    simpa [(h i i.2).ne'] using (sum_eq_zero_iff_of_nonpos l).1 (le_antisymm (sum_nonpos l) q) i (mem_univ _)
  obtain ⟨y,hy⟩ := LinearMap.surjective_of_injective this fun i => v i
  --> y : Fin n → ℝ;  hy : A.mulVecLin y = fun i => v ↑i
  refine ⟨ex y,fun i hi => ?_⟩
  --> i : ℕ;  hi : i < n  ⊢ (li n (ex y) fun j => M i j + if i = j then 2 * r i else 0) = v i
  simp only [li,Finset.sum_range,e]; /-> ⊢ ∑ x, (M i ↑x + if i = ↑x then 2 * r i else 0) * y x = v i -/ exact congrFun hy ⟨i,hi⟩
lemma lcl (B : BF) (n c f v) : B (lc n c f) v = ∑ i ∈ range n, c i*B (f i) v := by simp [lc]
lemma lcr (B : BF) (n c f v) : B v (lc n c f) = ∑ i ∈ range n, c i*B v (f i) := by simp [lc]
lemma scg {n : ℕ} {c a b : ℕ → ℝ} (h : ∀ i < n, a i = b i) : ∑ i ∈ range n, c i*a i = ∑ i ∈ range n, c i*b i := sum_congr rfl fun i hi => by rw [h i (mem_range.1 hi)]
lemma lcb {B : BF} {n m c d f g} {M : ℕ → ℕ → ℝ} (h : ∀ i < n, ∀ j < m, B (f i) (g j) = M i j) : B (lc n c f) (lc m d g) = ∑ i ∈ range n, c i*∑ j ∈ range m, d j*M i j := by
  rw [lcl]; /-> ⊢ ∑ i ∈ range n, c i * (B (f i)) (lc m d g) = ∑ i ∈ range n, c i * ∑ j ∈ range m, d j * M i j -/ exact scg fun i hi => by rw [lcr]; /-> i : ℕ;  hi : i < n  ⊢ ∑ i_1 ∈ range m, d i_1 * (B (f i)) (g i_1) = ∑ j ∈ range m, d j * M i j -/ exact scg (h i hi)
lemma ov_pt (a b f g) : ov a (pt f) b (pt g) = ovl a b (ds (g 0-f 0) (g 1-f 1) (g 2-f 2)) := by simp only [ov,G,pt_d]; /-> ⊢ rexp (-(a * b / (a + b)) * ds (g 0 - f 0) (g 1 - f 1) (g 2 - f 2)) * vol (a + b) = … -/ rfl
lemma ctr_pt (a b f g) : ctr a (pt f) b (pt g) = pt fun c => (a*f c+b*g c)/(a+b) := rfl
def gl (n : ℕ) (c a : ℕ → ℝ) (p : ℕ → ℕ → ℝ) := lc n c fun k => gs (a k) (pt (p k))
lemma gl_eq {n c a p} (h : ∀ k < n, 0 < a k) (x) : gl n c a p x = ∑ k ∈ range n, c k*G (a k) (pt (p k)) x := by
  rw [gl,lc_eq]; /-> ⊢ ∑ i ∈ range n, c i * (gs (a i) (pt (p i))) x = ∑ k ∈ range n, c k * G (a k) (pt (p k)) x -/ exact scg fun k hk => by rw [gs_eq (h k hk)]
end Numerics

end

end
section
open MeasureTheory Real Finset Filter Topology Function
noncomputable section
namespace Numerics
def ff (i : ℕ) := gl (fn i) (fc i) (fa i) (fp i)
def XX (i : ℕ) := gs (xa i) (pt (xp i))
def gg (i : ℕ) := gs (ca i) (pt (cp i))
def UU := gl nu uc ua fun j => npos (un j)
def bv (g : ℕ) := lc nl (gb g) fun l => ff (gq g l)
def bw (g : ℕ) := bv g+gt g • ff (ph g)
def pv (o : ℕ) := lc nf (po o) ff
lemma pot_symm (V u v) : pot V u v = pot V v u := (pot_I V u v).2.symm.trans ((pot_I V v u).cg (fun _ => by ring) rfl).2
lemma kin_symm (u v) : kin u v = kin v u := by simp only [kin_eq,ip_symm]
variable (H : Facts)
include H
lemma S_eq {i j} (a : i < nf) (b : j < nf) : ip (ff i) (ff j) = S i j := lcb fun k hk l hl => by
  --> ⊢ (ip (gs (fa i k) (pt (fp i k)))) (gs (fa j l) (pt (fp j l))) = ovl (fa i k) (fa j l) (fd i k j l)
  rw [ip_gs ((fact% H 8).2 i a k hk) ((fact% H 8).2 j b l hl),ov_pt]; /-> ⊢ ovl (fa i k) (fa j l) (ds (fp j l 0 - fp i k 0) (fp j l 1 - fp i k 1) (fp j l 2 - fp i k 2)) = ovl (fa i k) (fa j l) (fd i k j l) -/ rfl
lemma GG_eq {i j} (a : i < nf) (b : j < nf) : GI kf (ff i) (ff j) (GG i j) := by
  have v {s : ℝ} (h : 0 < s) (d) : vol (π^2*s)*exp (d/s) = vpi*ht s d := by
    simp only [vpi,vl,vol,ht]
    --> ⊢ π / (π ^ 2 * s) * √(π / (π ^ 2 * s)) * rexp (d / s) = π / π ^ 2 * √(π / π ^ 2) * (1 / s * √(1 / s) * rexp (d * (1 / s)))
    rw [show π/(π^2*s) = π/π^2*(1/s) by field_simp,sqrt_mul (by positivity),mul_one_div d]; /-> ⊢ π / π ^ 2 * (1 / s) * (√(π / π ^ 2) * √(1 / s)) * rexp (d / s) = π / π ^ 2 * √(π / π ^ 2) * (1 / s * √(1 / s) * rexp (d / s)) -/ ring
  have k {i j} (a : i < nf) (b : j < nf) (c : j ≤ i) : GI kf (ff i) (ff j) (G0 i j) := by
    rw [G0,if_pos c]
    --> ⊢ GI kf (ff i) (ff j) (∑ k ∈ range (fn i), fc i k * ∑ l ∈ range (fn j), fc j l * (vl (fa i k) * vl (fa j l) * vpi * hs (1 / fa i k + 1 / fa j l) (-fd i k j l)))
    refine GI.lc _ fun k hk => (GI.lc _ fun l hl => GI.symm ?_).symm
    --> k : ℕ;  hk : k ∈ range (fn i);  l : ℕ;  hl : l ∈ range (fn j)
    --> ⊢ GI kf (gs (fa i k) (pt (fp i k))) (gs (fa j l) (pt (fp j l))) …
    have p := (fact% H 8).2 i a k (mem_range.1 hk)
    --> p : 0 < fa i k
    have q := (fact% H 8).2 j b l (mem_range.1 hl)
    --> q : 0 < fa j l
    refine (((ft_heat p q le_rfl (pt (fp i k)) (pt (fp j l))).mul k0).add (HI.sum (range nk) fun m hm => (ft_heat p q ((fact% H 6).1 m (mem_range.1 hm)) (pt (fp i k)) (pt (fp j l))).mul (kc m))).cg (fun x => ?_) ?_
    --> x : Space
    --> ⊢ kf x * inner ℝ ((ft (gs (fa i k) (pt (fp i k)))) x) ((ft (gs (fa j l) (pt (fp j l)))) x) = k0 * (rexp (-0 * (π * ‖x‖) ^ 2) * inner ℝ ((ft (gs (fa i k) (pt (fp i k)))) x) ((ft (gs (fa j l) (pt (fp j l)))) x)) + ∑ i_1 ∈ range nk, kc i_1 * (rexp (-ka i_1 * (π * ‖x‖) ^ 2) * inner ℝ ((ft (gs (fa i k) (pt (fp i k)))) x) ((ft (gs (fa j l) (pt (fp j l)))) x))
    · simp [kf,add_mul,sum_mul,mul_assoc]
    --> ⊢ vl (fa i k) * vl (fa j l) * vpi * … = k0 * _root_.hk (fa i k) (pt (fp i k)) (fa j l) (pt (fp j l)) 0 + ∑ i_1 ∈ range nk, kc i_1 * _root_.hk (fa i k) (pt (fp i k)) (fa j l) (pt (fp j l)) (ka i_1)
    · rw [hs,mul_add,mul_sum]; congr 1
      --> ⊢ vl (fa i k) * vl (fa j l) * vpi * (k0 * ht (1 / fa i k + 1 / fa j l) (-fd i k j l)) = …
      · rw [_root_.hk,v (by positivity),pt_d,fd,add_zero]; rw [vl_eq]; /-> ⊢ vol (fa i k) * vol (fa j l) * vpi * (k0 * ht (1 / fa i k + 1 / fa j l) (-ds (fp j l 0 - fp i k 0) (fp j l 1 - fp i k 1) (fp j l 2 - fp i k 2))) = k0 * (vol (fa i k) * vol (fa j l) * (vpi * ht (1 / fa i k + 1 / fa j l) (-ds (fp j l 0 - fp i k 0) (fp j l 1 - fp i k 1) (fp j l 2 - fp i k 2)))) -/ ring
      --> ⊢ ∑ i_1 ∈ range nk, vl (fa i k) * vl (fa j l) * vpi * (kc i_1 * ht (1 / fa i k + 1 / fa j l + ka i_1) (-fd i k j l)) = …
      · refine sum_congr rfl fun m hm => ?_
        --> m : ℕ;  hm : m ∈ range nk
        --> ⊢ vl (fa i k) * vl (fa j l) * vpi * (kc m * ht (1 / fa i k + 1 / fa j l + ka m) (-fd i k j l)) = kc m * _root_.hk (fa i k) (pt (fp i k)) (fa j l) (pt (fp j l)) (ka m)
        have := (fact% H 6).1 m (mem_range.1 hm)
        --> this : 0 ≤ ka m
        rw [_root_.hk,v (by positivity),pt_d,fd]; rw [vl_eq]; /-> ⊢ vol (fa i k) * vol (fa j l) * vpi * (kc m * ht (1 / fa i k + 1 / fa j l + ka m) (-ds (fp j l 0 - fp i k 0) (fp j l 1 - fp i k 1) (fp j l 2 - fp i k 2))) = kc m * (vol (fa i k) * vol (fa j l) * (vpi * ht (1 / fa i k + 1 / fa j l + ka m) (-ds (fp j l 0 - fp i k 0) (fp j l 1 - fp i k 1) (fp j l 2 - fp i k 2)))) -/ ring
  unfold GG; split_ifs with h
  --> h : j ≤ i  ⊢ GI kf (ff i) (ff j) (G0 i j)
  exacts [k a b h,(k b a (by omega)).symm]
lemma UU_eq (x) : UU x = ∑ k ∈ range nu, uc k*G (ua k) (pt (npos (un k))) x := gl_eq (fun k h => (H.1.2.1 k h).1) x
lemma ff_U {i} (h : i < nx) (u) : pot UU (XX i) u = ip (ff i) u := by
  refine (pot_I _ _ _).2.symm.trans ((ip_I _ _).cg (fun x => ?_) rfl).2
  --> x : Space  ⊢ UU x * (XX i) x * u x = (ff i) x * u x
  have := (fact% H 8).1
  --> this : nx + nx + ng ≤ nf
  rw [ff,gl_eq ((fact% H 8).2 i (by omega)),UU_eq H,XX,gs_eq (H.1.1 i h),fn,if_pos h]; congr 1
  --> ⊢ (∑ k ∈ range nu, uc k * G (ua k) (pt (npos (un k))) x) * G (xa i) (pt (xp i)) x = ∑ k ∈ range nu, fc i k * G (fa i k) (pt (fp i k)) x
  rw [sum_mul]; refine sum_congr rfl fun k hk => ?_
  --> k : ℕ;  hk : k ∈ range nu
  --> ⊢ uc k * G (ua k) (pt (npos (un k))) x * G (xa i) (pt (xp i)) x = fc i k * G (fa i k) (pt (fp i k)) x
  rw [mul_assoc,G_mul (add_pos (H.1.2.1 k (mem_range.1 hk)).1 (H.1.1 i h)),ctr_pt,G,pt_d]
  --> ⊢ uc k * (rexp (-(ua k * xa i / (ua k + xa i)) * ds (xp i 0 - npos (un k) 0) (xp i 1 - npos (un k) 1) (xp i 2 - npos (un k) 2)) * G (ua k + xa i) (pt fun c => (ua k * npos (un k) c + xa i * xp i c) / (ua k + xa i)) x) = fc i k * G (fa i k) (pt (fp i k)) x
  simp only [fc,fa,pt,fp,if_pos h,mul_assoc]
lemma U_le (u) : pot UU u u ≤ lam*kk*(kin u u+mu*ip u u)+∑ j ∈ range ng, ip (gg j) u*(cc j/vl (ca j)*ip (gg j) u) := by
  have p (j) (h : j ∈ range ng) := H.1.2.2 j (mem_range.1 h)
  --> p : ∀ j ∈ range ng, 0 < ca j ∧ 0 ≤ cc j
  have a := (pot_I UU u u).le (((ip_I u u).mul (lam*kk*mu)).add (pot_I (gl ng cc ca cp) u u)) fun x => by
    --> x : Space  ⊢ UU x * u x * u x ≤ lam * kk * mu * (u x * u x) + (gl ng cc ca cp) x * u x * u x
    have c := cover H 0 (by simp) x
    --> c : 0 ≤ b0 0 + ∑ j ∈ range (ng + nu), bc 0 j * G (ba j) (pt (bp j)) x
    have : UU x ≤ lam*kk*mu+gl ng cc ca cp x := by
      rw [UU_eq H,gl_eq fun k h => (H.1.2.2 k h).1]
      --> ⊢ ∑ k ∈ range nu, uc k * G (ua k) (pt (npos (un k))) x ≤ lam * kk * mu + ∑ k ∈ range ng, cc k * G (ca k) (pt (cp k)) x
      rw [sum_range_add] at c
      --> c : 0 ≤ b0 0 + (∑ x_1 ∈ range ng, bc 0 x_1 * G (ba x_1) (pt (bp x_1)) x + ∑ x_1 ∈ range nu, bc 0 (ng + x_1) * G (ba (ng + x_1)) (pt (bp (ng + x_1))) x)
      simp [Finset.sum_range,b0,bc,ba,bp,pt] at c ⊢; /-> c : 0 ≤ lam * kk * mu + (∑ x_1, cc ↑x_1 * G (ca ↑x_1) !₂[cp (↑x_1) 0, cp (↑x_1) 1, cp (↑x_1) 2] x + -∑ i, uc ↑i * G (ua ↑i) !₂[npos (un ↑i) 0, npos (un ↑i) 1, npos (un ↑i) 2] x)  ⊢ ∑ i, uc ↑i * G (ua ↑i) !₂[npos (un ↑i) 0, npos (un ↑i) 1, npos (un ↑i) 2] x ≤ lam * kk * mu + ∑ i, cc ↑i * G (ca ↑i) !₂[cp (↑i) 0, cp (↑i) 1, cp (↑i) 2] x -/ linarith
    nlinarith [mul_self_nonneg (u x)]
  --> a : ((pot UU) u) u ≤ lam * kk * mu * (ip u) u + ((pot (gl ng cc ca cp)) u) u
  have b (u) := (pot_I (gl ng (fun j => cc j/ca j) ca cp) u u).le ((ip_I u u).mul (lam*kk)) fun x => by
    --> a : ((pot UU) u✝) u✝ ≤ lam * kk * mu * (ip u✝) u✝ + ((pot (gl ng cc ca cp)) u✝) u✝;  x : Space
    --> ⊢ (gl ng (fun j => cc j / ca j) ca cp) x * u x * u x ≤ lam * kk * (u x * u x)
    have c := cover H 1 (by simp) x
    --> c : 0 ≤ b0 1 + ∑ j ∈ range (ng + nu), bc 1 j * G (ba j) (pt (bp j)) x
    have : gl ng (fun j => cc j/ca j) ca cp x ≤ lam*kk := by
      rw [gl_eq fun k h => (H.1.2.2 k h).1]
      --> ⊢ ∑ k ∈ range ng, cc k / ca k * G (ca k) (pt (cp k)) x ≤ lam * kk
      rw [sum_range_add] at c
      --> c : 0 ≤ b0 1 + (∑ x_1 ∈ range ng, bc 1 x_1 * G (ba x_1) (pt (bp x_1)) x + ∑ x_1 ∈ range nu, bc 1 (ng + x_1) * G (ba (ng + x_1)) (pt (bp (ng + x_1))) x)
      simpa [Finset.sum_range,b0,bc,ba,bp,pt] using c
    nlinarith [mul_self_nonneg (u x)]
  --> b : ∀ (u : Sw), ((pot (gl ng (fun j => cc j / ca j) ca cp)) u) u ≤ lam * kk * (ip u) u
  have e (c u) : pot (gl ng c ca cp) u u = ∑ j ∈ range ng, c j*pot (gg j) u u :=
    (pot_I _ _ _).2.symm.trans ((HI.sum _ fun j _ => (pot_I (gg j) u u).mul (c j)).cg (fun x => by simp only [gl,lc_eq,gg,sum_mul,mul_assoc]) rfl).2
  have c : pot (gl ng cc ca cp) u u ≤ ∑ j ∈ range ng, ip (gg j) u*(cc j/vl (ca j)*ip (gg j) u)+(∑ k, pot (gl ng (fun j => cc j/ca j) ca cp) (dd k u) (dd k u))/2 := by
    simp only [e,Fin.sum_univ_three,← sum_add_distrib,sum_div]
    --> ⊢ ∑ j ∈ range ng, cc j * ((pot (gg j)) u) u ≤ ∑ x ∈ range ng, ((ip (gg x)) u * (cc x / vl (ca x) * (ip (gg x)) u) + (cc x / ca x * ((pot (gg x)) ((dd 0) u)) ((dd 0) u) + cc x / ca x * ((pot (gg x)) ((dd 1) u)) ((dd 1) u) + cc x / ca x * ((pot (gg x)) ((dd 2) u)) ((dd 2) u)) / 2)
    refine sum_le_sum fun j h => (mul_le_mul_of_nonneg_left (poincare (p j h).1 _ u) (p j h).2).trans_eq ?_
    --> j : ℕ;  h : j ∈ range ng
    --> ⊢ cc j * ((ip (gs (ca j) (pt (cp j)))) u ^ 2 / vol (ca j) + 1 / (2 * ca j) * ∑ k, ((pot (gs (ca j) (pt (cp j)))) ((dd k) u)) ((dd k) u)) = (ip (gg j)) u * (cc j / vl (ca j) * (ip (gg j)) u) + (cc j / ca j * ((pot (gg j)) ((dd 0) u)) ((dd 0) u) + cc j / ca j * ((pot (gg j)) ((dd 1) u)) ((dd 1) u) + cc j / ca j * ((pot (gg j)) ((dd 2) u)) ((dd 2) u)) / 2
    simp only [gg,vl_eq,Fin.sum_univ_three]; ring
  simp only [kin_eq,Fin.sum_univ_three] at c ⊢
  --> c : ((pot (gl ng cc ca cp)) u) u ≤ … + ((… ((dd 0) u)) ((dd 0) u) + ((pot (gl ng (fun j => cc j / ca j) ca cp)) ((dd 1) u)) ((dd 1) u) + ((pot (gl ng (fun j => cc j / ca j) ca cp)) ((dd 2) u)) ((dd 2) u)) / 2
  --> ⊢ ((pot UU) u) u ≤ lam * kk * (1 / 2 * ((ip ((dd 0) u)) ((dd 0) u) + (ip ((dd 1) u)) ((dd 1) u) + (ip ((dd 2) u)) ((dd 2) u)) + mu * (ip u) u) + …
  linarith [b (dd 0 u),b (dd 1 u),b (dd 2 u)]
lemma one (u) : 0 ≤ (lam+lam*kk)*(kin u u+mu*ip u u)-pot UU u u+∑ s ∈ range nt, ∑ t ∈ range nt, Zm s t*(ip (ff (tp t)) u*ip (ff (tp s)) u)-∑ g ∈ range nc, (ip (bv g) u*ip (bv g) u+ip (bw g) u*ip (bw g) u)+∑ o ∈ range no, ip (pv o) u*ip (pv o) u := by
  obtain ⟨r0,p,q⟩ := fact% H 15
  --> r0 : ∀ i < nf, 0 < rg i;  p : psd nf fun i j => GG i j + if i = j then rg i else 0
  --> q : psd nf fun i j => MM i j
  obtain ⟨y,hy⟩ : ∃ y, ∀ i < nf, li nf y (G1 i) = ip (ff i) u := ridge r0 p _
  have n := (fact% H 8).1
  --> n : nx + nx + ng ≤ nf
  have fX {i} (h : i < nx) : ff (nx+i) = XX i := by
    simp [ff,gl,lc,XX,fn,fc,fa,pt,fp,h,show nx+i < nx+nx+ng by omega]
  have fg {i} (h : i < ng) : ff (nx+nx+i) = gg i := by
    simp [ff,gl,lc,gg,fn,fc,fa,pt,fp,h,show ¬ nx+nx+i < nx by omega]
  let t b := li nf y (Xi b)
  let c a := li nf y (Rr · a)
  let x := lc nx t XX
  let r := lc nf c ff
  have st (a) (h : a < nf) : li nf y (St · a) = ip (ff a) x := by
    simp only [St,li_sum,li_mul,x,lcr]; refine sum_congr rfl fun b hb => ?_
    --> b : ℕ;  hb : b ∈ range nx  ⊢ S a (nx + b) * li nf y (Xi b) = t b * (ip (ff a)) (XX b)
    rw [mem_range] at hb; /-> hb : b < nx -/ rw [← S_eq H h (by omega),fX hb,mul_comm]
  have zb (g) (h : g < nc) : li nf y (Zb · g) = ip (bv g) u := by
    simp only [Zb,li_sum,li_mul,bv,lcl]; /-> ⊢ ∑ x ∈ range nl, gb g x * li nf y (G1 (gq g x)) = ∑ i ∈ range nl, gb g i * (ip (ff (gq g i))) u -/ exact scg fun l hl => hy _ (((fact% H 10) g h).2.2 l hl).1
  have gr := green (r := r) (GI.lc c fun a ha => (GI.lc c fun b hb => (GG_eq H (mem_range.1 ha) (mem_range.1 hb)).symm).symm) (fact% H 3).1 (kf_ge H) (u+kk • x)
  --> gr : 2 * (ip r) (u + kk • x) ≤ (kin (u + kk • x)) (u + kk • x) + mu * (ip (u + kk • x)) (u + kk • x) + ∑ i ∈ range nf, c i * ∑ i_1 ∈ range nf, c i_1 * GG i i_1
  have q : 0 ≤ qd nf y (fun i j => MM i j) := q y
  simp only [MM,qd_add,qd_sub,qd_mul,qd_sum,qd_one] at q
  have e1 : ∑ a ∈ range nf, li nf y (Rr · a)*li nf y (Zr · a) = 2*ip r (u+kk • x)-∑ a ∈ range nf, c a*∑ b ∈ range nf, c b*GG a b := by
    simp only [r]; rw [lcl,mul_sum,← sum_sub_distrib]; refine sum_congr rfl fun a h => ?_
    --> a : ℕ;  h : a ∈ range nf
    --> ⊢ ((li nf y fun x => Rr x a) * li nf y fun x => Zr x a) = 2 * (c a * (ip (ff a)) (u + kk • x)) - c a * ∑ b ∈ range nf, c b * GG a b
    rw [mem_range] at h
    --> h : a < nf
    simp only [Zr,li_sub,li_mul,li_add,li_sum,st a h,hy a h,map_add,map_smul,smul_eq_mul,c,mul_comm _ (GG _ _)]; /-> ⊢ (li nf y fun x => Rr x a) * (2 * ((ip (ff a)) u + kk * (ip (ff a)) x) - ∑ x ∈ range nf, GG a x * li nf y fun j => Rr j x) = 2 * ((li nf y fun x => Rr x a) * ((ip (ff a)) u + kk * (ip (ff a)) x)) - (li nf y fun x => Rr x a) * ∑ x ∈ range nf, GG a x * li nf y fun x_1 => Rr x_1 x -/ ring
  have e2 : ∑ a ∈ range nx, li nf y (Xi a)*li nf y (Zx · a) = pot UU x x-2*pot UU x u-lam*kk*(1+kk)*(kin+mu • ip) x x := by
    rw [lcl _ nx t XX x,lcl _ nx t XX u,lcl _ nx t XX x]; simp only [mul_sum,← sum_sub_distrib]
    --> ⊢ … = ∑ x_1 ∈ range nx, (t x_1 * ((pot UU) (XX x_1)) x - 2 * (t x_1 * ((pot UU) (XX x_1)) u) - lam * kk * (1 + kk) * (t x_1 * ((kin + mu • ip) (XX x_1)) x))
    refine sum_congr rfl fun a h => ?_
    --> a : ℕ;  h : a ∈ range nx
    --> ⊢ (li nf y (Xi a) * li nf y fun x => Zx x a) = t a * ((pot UU) (XX a)) x - 2 * (t a * ((pot UU) (XX a)) u) - lam * kk * (1 + kk) * (t a * ((kin + mu • ip) (XX a)) x)
    rw [mem_range] at h
    --> h : a < nx
    have : (kin+mu • ip) (XX a) x = ∑ b ∈ range nx, AX a b*t b := by
      rw [lcr]; refine sum_congr rfl fun b hb => ?_
      --> b : ℕ;  hb : b ∈ range nx  ⊢ t b * ((kin + mu • ip) (XX a)) (XX b) = AX a b * t b
      have p := H.1.1 a h
      --> p : 0 < xa a
      have q := H.1.1 b (mem_range.1 hb)
      --> q : 0 < xa b
      simp only [LinearMap.add_apply,LinearMap.smul_apply,XX,kin_gs p q,ip_gs p q,ov_pt,pt_d,AX,kn,smul_eq_mul]; ring
    simp only [this,Zx,li_sub,li_mul,li_sum,st a (by omega),hy a (by omega),ff_U H h,t]; /-> ⊢ li nf y (Xi a) * ((ip (ff a)) x - 2 * (ip (ff a)) u - lam * kk * (1 + kk) * ∑ x ∈ range nx, AX a x * li nf y (Xi x)) = li nf y (Xi a) * (ip (ff a)) x - 2 * (li nf y (Xi a) * (ip (ff a)) u) - lam * kk * (1 + kk) * (li nf y (Xi a) * ∑ x ∈ range nx, AX a x * li nf y (Xi x)) -/ ring
  have e3 : ∑ a ∈ range ng, li nf y (Zg · a)*li nf y (Zh · a) = ∑ j ∈ range ng, ip (gg j) (u-x)*(cc j/vl (ca j)*ip (gg j) (u-x)) := sum_congr rfl fun a h => by
    --> a : ℕ;  h : a ∈ range ng
    --> ⊢ ((li nf y fun x => Zg x a) * li nf y fun x => Zh x a) = (ip (gg a)) (u - x) * (cc a / vl (ca a) * (ip (gg a)) (u - x))
    rw [mem_range] at h
    --> h : a < ng
    simp only [Zh,Zg,li_mul,li_sub,st (nx+nx+a) (by omega),hy (nx+nx+a) (by omega),fg h,map_sub]
  have e4 : ∑ s ∈ range nt, li nf y (G1 (tp s))*li nf y (Zn · s) = ∑ s ∈ range nt, ∑ t ∈ range nt, Zm s t*(ip (ff (tp t)) u*ip (ff (tp s)) u) := by
    simp only [Zn,li_sum,li_mul,mul_sum]; refine sum_congr rfl fun s a => sum_congr rfl fun t b => ?_
    --> s : ℕ;  a : s ∈ range nt;  t : ℕ;  b : t ∈ range nt
    --> ⊢ li nf y (G1 (tp s)) * (Zm s t * li nf y (G1 (tp t))) = Zm s t * ((ip (ff (tp t))) u * (ip (ff (tp s))) u)
    rw [hy _ ((fact% H 9) s (mem_range.1 a)).1,hy _ ((fact% H 9) t (mem_range.1 b)).1]; /-> ⊢ (ip (ff (tp s))) u * (Zm s t * (ip (ff (tp t))) u) = Zm s t * ((ip (ff (tp t))) u * (ip (ff (tp s))) u) -/ ring
  have e5 : ∑ g ∈ range nc, (li nf y (Zb · g)*li nf y (Zb · g)+li nf y (Zc · g)*li nf y (Zc · g)) = ∑ g ∈ range nc, (ip (bv g) u*ip (bv g) u+ip (bw g) u*ip (bw g) u) := sum_congr rfl fun g h => by
    --> g : ℕ;  h : g ∈ range nc
    --> ⊢ (((li nf y fun x => Zb x g) * li nf y fun x => Zb x g) + (li nf y fun x => Zc x g) * li nf y fun x => Zc x g) = (ip (bv g)) u * (ip (bv g)) u + (ip (bw g)) u * (ip (bw g)) u
    rw [mem_range] at h
    --> h : g < nc
    simp [Zc,li_add,li_mul,zb g h,hy _ ((fact% H 10) g h).1,bw]
  have e6 (o) : li nf y (Zo · o) = ip (pv o) u := by simp only [Zo,li_sum,li_mul,pv,lcl]; /-> ⊢ ∑ x ∈ range nf, po o x * li nf y (G1 x) = ∑ i ∈ range nf, po o i * (ip (ff i)) u -/ exact scg hy
  rw [e1,e2,e3,e4,e5] at q; simp only [e6] at q
  have ul := U_le H (u-x)
  --> ul : ((pot UU) (u - x)) (u - x) ≤ lam * kk * ((kin (u - x)) (u - x) + mu * (ip (u - x)) (u - x)) + ∑ j ∈ range ng, (ip (gg j)) (u - x) * (cc j / vl (ca j) * (ip (gg j)) (u - x))
  have gr := mul_le_mul_of_nonneg_left gr (fact% H 3).2.1.le
  --> gr : lam * (2 * (ip r) (u + kk • x)) ≤ lam * (… + …)
  simp only [map_add,map_sub,map_smul,LinearMap.add_apply,LinearMap.sub_apply,LinearMap.smul_apply,smul_eq_mul,kin_symm u x,ip_symm u x,pot_symm UU u x] at q ul gr
  --> ul : ((pot UU) u) u - ((pot UU) x) u - (((pot UU) x) u - ((pot UU) x) x) ≤ lam * kk * ((kin u) u - (kin x) u - ((kin x) u - (kin x) x) + mu * ((ip u) u - (ip x) u - ((ip x) u - (ip x) x))) + ∑ x_1 ∈ range ng, ((ip (gg x_1)) u - (ip (gg x_1)) x) * (cc x_1 / vl (ca x_1) * ((ip (gg x_1)) u - (ip (gg x_1)) x))
  --> gr : lam * (2 * ((ip r) u + kk * (ip r) x)) ≤ lam * ((kin u) u + kk * (kin x) u + kk * ((kin x) u + kk * (kin x) x) + mu * ((ip u) u + kk * (ip x) u + kk * ((ip x) u + kk * (ip x) x)) + …)
  linarith
def tt (s : ℕ) := ten (ff (tp s)) (ff (tq s))
def tl (c : ℕ → ℝ) (y : Space × Space) := ∑ s ∈ range nt, c s*tt s y
lemma W_I {s t} (a : s < nt) (b : t < nt) : HI volume (fun y => tt s y*tt t y*om ‖y.2-y.1‖) (W s t) := by
  have p1 := (fact% H 8).2 _ ((fact% H 9) s a).1
  --> p1 : ∀ k < fn (tp s), 0 < fa (tp s) k
  have p2 := (fact% H 8).2 _ ((fact% H 9) t b).1
  --> p2 : ∀ k < fn (tp t), 0 < fa (tp t) k
  have p3 := (fact% H 8).2 _ ((fact% H 9) s a).2.1
  --> p3 : ∀ k < fn (tq s), 0 < fa (tq s) k
  have p4 := (fact% H 8).2 _ ((fact% H 9) t b).2.1
  --> p4 : ∀ k < fn (tq t), 0 < fa (tq t) k
  have e {i j} (p : ∀ k < fn i, 0 < fa i k) (q : ∀ k < fn j, 0 < fa j k) (x) : ff i x*ff j x = ∑ k ∈ range (fn i), ∑ l ∈ range (fn j), fc i k*fc j l*fk i k j l*G (fa i k+fa j l) (pt (fm i k j l)) x := by
    rw [ff,ff,gl_eq p,gl_eq q,sum_mul_sum]; refine sum_congr rfl fun k a => sum_congr rfl fun l b => ?_
    --> k : ℕ;  a : k ∈ range (fn i);  l : ℕ;  b : l ∈ range (fn j)
    --> ⊢ fc i k * G (fa i k) (pt (fp i k)) x * (fc j l * G (fa j l) (pt (fp j l)) x) = …
    rw [mul_mul_mul_comm,G_mul (add_pos (p k (mem_range.1 a)) (q l (mem_range.1 b))),G,pt_d,← mul_assoc]; /-> ⊢ fc i k * fc j l * rexp (-(fa i k * fa j l / (fa i k + fa j l)) * ds (fp j l 0 - fp i k 0) (fp j l 1 - fp i k 1) (fp j l 2 - fp i k 2)) * G (fa i k + fa j l) (ctr (fa i k) (pt (fp i k)) (fa j l) (pt (fp j l))) x = … -/ rfl
  have w {p q} (P Q) (h : ∀ m < nm, 0 < wq p q (oa m)) : HI volume (fun y : Space × Space => G p (pt P) y.1*G q (pt Q) y.2*om ‖y.2-y.1‖) (wp p q (ds (Q 0-P 0) (Q 1-P 1) (Q 2-P 2))) := by
    refine (HI.sum (range nm) fun m hm => (G_pair (lt_min_iff.1 (h m (mem_range.1 hm))).1 (lt_min_iff.1 (h m (mem_range.1 hm))).2 (pt P) (pt Q)).mul (oc m)).cg (fun y => ?_) (by simp only [wp,ov_pt,vl_eq])
    --> y : Space × Space  ⊢ … = ∑ i ∈ range nm, oc i * (G p (pt P) y.1 * G q (pt Q) y.2 * G (oa i) y.1 y.2)
    simp only [om,mul_sum,G]; sc; /-> a✝ : x✝ ∈ range nm  ⊢ rexp (-p * ‖y.1 - pt P‖ ^ 2) * rexp (-q * ‖y.2 - pt Q‖ ^ 2) * (oc x✝ * rexp (-oa x✝ * ‖y.2 - y.1‖ ^ 2)) = oc x✝ * (rexp (-p * ‖y.1 - pt P‖ ^ 2) * rexp (-q * ‖y.2 - pt Q‖ ^ 2) * rexp (-oa x✝ * ‖y.2 - y.1‖ ^ 2)) -/ ring
  refine (HI.sum _ fun i hi => HI.sum _ fun j hj => HI.sum _ fun k hk => HI.sum _ fun l hl => (w (fm (tp s) i (tp t) j) (fm (tq s) k (tq t) l) ((fact% H 12) s a t b i (mem_range.1 hi) j (mem_range.1 hj) k (mem_range.1 hk) l (mem_range.1 hl))).mul (fc (tp s) i*fc (tp t) j*fk (tp s) i (tp t) j*(fc (tq s) k*fc (tq t) l*fk (tq s) k (tq t) l))).cg (fun y => ?_) rfl
  --> y : Space × Space
  --> ⊢ tt s y * tt t y * om ‖y.2 - y.1‖ = ∑ i ∈ range (fn (tp s)), ∑ i_1 ∈ range (fn (tp t)), ∑ i_2 ∈ range (fn (tq s)), ∑ i_3 ∈ range (fn (tq t)), fc (tp s) i * fc (tp t) i_1 * fk (tp s) i (tp t) i_1 * (fc (tq s) i_2 * fc (tq t) i_3 * fk (tq s) i_2 (tq t) i_3) * (G (fa (tp s) i + fa (tp t) i_1) (pt (fm (tp s) i (tp t) i_1)) y.1 * G (fa (tq s) i_2 + fa (tq t) i_3) (pt (fm (tq s) i_2 (tq t) i_3)) y.2 * om ‖y.2 - y.1‖)
  simp only [tt,ten]; rw [mul_mul_mul_comm,e p1 p2,mul_assoc]; simp only [sum_mul]; sc
  --> a✝¹ : x✝¹ ∈ range (fn (tp s));  a✝ : x✝ ∈ range (fn (tp t))  ⊢ (long)
  rw [e p3 p4]; simp only [sum_mul,mul_sum]; sc; /-> a✝³ : x✝³ ∈ range (fn (tp s));  a✝² : x✝² ∈ range (fn (tp t));  a✝¹ : x✝¹ ∈ range (fn (tq s));  a✝ : x✝ ∈ range (fn (tq t))  ⊢ (long) -/ ring
lemma two {u : Space × Space → ℝ} {v} (b : Bd u) (h : HI volume (fun y => (1/‖y.2-y.1‖+dl-ww ‖y.2-y.1‖)*u y^2) v) : 0 ≤ v-2*∑ k ∈ range ne, (∫ y, tl (ec k) y*u y)^2+∑ g ∈ range nc, ((∫ y, ten (bv g) (ff (ph g)) y*u y)^2+(∫ y, ten (ff (ph g)) (bv g) y*u y)^2) := by
  obtain ⟨r0,p,q⟩ := fact% H 13
  --> r0 : ∀ s < nt, 0 < rdg s;  p : psd nt fun i j => W i j + if i = j then rdg i else 0
  --> q : psd nt fun i j => 2 * W1 i j - W i j - 2 * ∑ k ∈ range ne, EW k i * EW k j + ∑ g ∈ range nc, (Z1 g i * Z1 g j + Z2 g i * Z2 g j)
  obtain ⟨y,hy⟩ : ∃ y, ∀ s < nt, li nt y (W1 s) = ∫ z, tt s z*u z := ridge r0 p _
  have I (s) (h : s < nt) : HI volume (fun z => tt s z*u z) (li nt y (W1 s)) := ⟨b.int (ten_int _ _),(hy s h).symm⟩
  have J (c) : HI volume (fun z => tl c z*u z) (∑ s ∈ range nt, c s*li nt y (W1 s)) := (HI.sum _ fun s h => (I s (mem_range.1 h)).mul (c s)).cg (fun z => by simp only [tl,sum_mul,mul_assoc]) rfl
  have K : HI volume (fun z => tl y z*tl y z*om ‖z.2-z.1‖) (qd nt y W) := (HI.sum _ fun s a => HI.sum _ fun t b => (W_I H (mem_range.1 a) (mem_range.1 b)).mul (y s*y t)).cg (fun z => by rw [tl,sum_mul_sum]; simp only [sum_mul]; sc; ring) (by unfold qd; sc; /-> x✝¹ : ℕ;  a✝¹ : x✝¹ ∈ range nt;  x✝ : ℕ;  a✝ : x✝ ∈ range nt  ⊢ y x✝¹ * W x✝¹ x✝ * y x✝ = y x✝¹ * y x✝ * W x✝¹ x✝ -/ ring)
  have L := (h.add K).sub ((J y).mul 2)
  --> L : HI volume (fun x => (1 / ‖x.2 - x.1‖ + dl - ww ‖x.2 - x.1‖) * u x ^ 2 + tl y x * tl y x * om ‖x.2 - x.1‖ - 2 * (tl y x * u x)) (v + qd nt y W - 2 * ∑ s ∈ range nt, y s * li nt y (W1 s))
  have ae : ∀ᵐ z : Space × Space, z.2 ≠ z.1 := (Measure.ae_prod_iff_ae_ae (measurableSet_eq_fun measurable_snd measurable_fst).compl).2 (.of_forall fun x => Measure.ae_ne volume x)
  have l := le_of_le_of_eq (integral_nonneg_of_ae (ae.mono fun z hz => by
    --> z : Space × Space;  hz : z.2 ≠ z.1
    --> ⊢ 0 z ≤ (1 / ‖z.2 - z.1‖ + dl - ww ‖z.2 - z.1‖) * u z ^ 2 + tl y z * tl y z * om ‖z.2 - z.1‖ - 2 * (tl y z * u z)
    obtain ⟨a,c⟩ := ker H (norm_pos_iff.2 (sub_ne_zero.2 hz))
    --> a : 0 < om ‖z.2 - z.1‖;  c : ww ‖z.2 - z.1‖ + 1 / om ‖z.2 - z.1‖ - dl ≤ 1 / ‖z.2 - z.1‖
    dsimp only [Pi.zero_apply]
    --> ⊢ 0 ≤ (1 / ‖z.2 - z.1‖ + dl - ww ‖z.2 - z.1‖) * u z ^ 2 + tl y z * tl y z * om ‖z.2 - z.1‖ - 2 * (tl y z * u z)
    generalize om ‖z.2-z.1‖ = o at a c
    --> o : ℝ;  a : 0 < o;  c : ww ‖z.2 - z.1‖ + 1 / o - dl ≤ 1 / ‖z.2 - z.1‖
    --> ⊢ 0 ≤ (1 / ‖z.2 - z.1‖ + dl - ww ‖z.2 - z.1‖) * u z ^ 2 + tl y z * tl y z * o - 2 * (tl y z * u z)
    have : 0 ≤ 1/o*u z^2+tl y z*tl y z*o-2*(tl y z*u z) := (by positivity : 0 ≤ (u z-o*tl y z)^2/o).trans_eq (by field_simp; /-> ⊢ (u z - o * tl y z) ^ 2 = u z ^ 2 + o ^ 2 * tl y z ^ 2 - u z * o * tl y z * 2 -/ ring)
    nlinarith [sq_nonneg (u z)])) L.2
  --> l : 0 ≤ v + qd nt y W - 2 * ∑ s ∈ range nt, y s * li nt y (W1 s)
  rw [← qd_li] at l
  --> l : 0 ≤ v + qd nt y W - 2 * qd nt y W1
  have q : 0 ≤ qd nt y _ := q y
  --> q : 0 ≤ qd nt y …
  simp only [qd_add,qd_sub,qd_mul,qd_sum,qd_one] at q
  --> q : 0 ≤ 2 * qd nt y W1 - qd nt y W - 2 * ∑ x ∈ range ne, li nt y (EW x) * li nt y (EW x) + ∑ x ∈ range nc, (li nt y (Z1 x) * li nt y (Z1 x) + li nt y (Z2 x) * li nt y (Z2 x))
  have e1 (k) : ∫ z, tl (ec k) z*u z = li nt y (EW k) := by rw [(J _).2]; unfold EW; /-> ⊢ ∑ s ∈ range nt, ec k s * li nt y (W1 s) = li nt y fun j => ∑ s ∈ range nt, ec k s * W1 s j -/ simp only [li_sum,li_mul]
  have e2 (g) (hg : g ∈ range nc) : (∫ y, ten (bv g) (ff (ph g)) y*u y)^2+(∫ y, ten (ff (ph g)) (bv g) y*u y)^2 = li nt y (Z1 g)^2+li nt y (Z2 g)^2 := by
    have f (l) (hl : l ∈ range nl) := (((fact% H 10) g (mem_range.1 hg)).2.2 l (mem_range.1 hl)).2
    --> f : ∀ l ∈ range nl, g1 g l < nt ∧ g2 g l < nt ∧ tp (g1 g l) = gq g l ∧ tq (g1 g l) = ph g ∧ tp (g2 g l) = ph g ∧ tq (g2 g l) = gq g l
    unfold Z1 Z2; simp only [li_sum,li_mul]; congr 2
    --> ⊢ ∫ (y : Space × Space), ten (bv g) (ff (ph g)) y * u y = ∑ x ∈ range nl, gb g x * li nt y (W1 (g1 g x))
    on_goal 1 => refine ((HI.sum _ fun l h => (I _ (f l h).1).mul (gb g l)).cg (fun z => ?_) rfl).2
    on_goal 2 => refine ((HI.sum _ fun l h => (I _ (f l h).2.1).mul (gb g l)).cg (fun z => ?_) rfl).2
    --> z : Space × Space  ⊢ ten (bv g) (ff (ph g)) z * u z = ∑ i ∈ range nl, gb g i * (tt (g1 g i) z * u z)
    all_goals
      simp only [ten,tt,bv,lc_eq,sum_mul,mul_sum]; refine sum_congr rfl fun l h => ?_
      simp only [(f l h).2.2]; ring
  rw [sum_congr rfl e2]; simp only [e1,sq]; /-> ⊢ 0 ≤ v - 2 * ∑ x ∈ range ne, li nt y (EW x) * li nt y (EW x) + ∑ x ∈ range nc, (li nt y (Z1 x) * li nt y (Z1 x) + li nt y (Z2 x) * li nt y (Z2 x)) -/ linarith
end Numerics

end

end
section
open MeasureTheory Real Finset Filter Topology Function
noncomputable section
namespace Numerics
def Rep {Y : Type} [MeasureSpace Y] (U : Cf → Y → Cf) (q : Cf → ℝ) (v : ℝ) := ∃ D, HI volume D v ∧ ∀ x, HI volume (fun y => D (U x y)) (q x)
section
variable {Y : Type} [MeasureSpace Y] {U : Cf → Y → Cf} {p q : Cf → ℝ} {v w : ℝ}
lemma Rep.add : Rep U p v → Rep U q w → Rep U (fun x => p x+q x) (v+w) := fun ⟨_,a,b⟩ ⟨_,c,d⟩ => ⟨_,a.add c,fun x => (b x).add (d x)⟩
lemma Rep.sub : Rep U p v → Rep U q w → Rep U (fun x => p x-q x) (v-w) := fun ⟨_,a,b⟩ ⟨_,c,d⟩ => ⟨_,a.sub c,fun x => (b x).sub (d x)⟩
lemma Rep.mul (h : Rep U p v) (c : ℝ) : Rep U (fun x => c*p x) (c*v) := let ⟨_,a,b⟩ := h; ⟨_,a.mul c,fun x => (b x).mul c⟩
lemma Rep.sum (n : ℕ) {p : ℕ → Cf → ℝ} {v : ℕ → ℝ} (h : ∀ i, Rep U (p i) (v i)) : Rep U (fun x => ∑ i ∈ range n, p i x) (∑ i ∈ range n, v i) := by
  choose D a b using h
  --> D : ℕ → Cf → ℝ;  a : ∀ (i : ℕ), HI volume (D i) (v i)
  --> b : ∀ (i : ℕ) (x : Cf), HI volume (fun y => D i (U x y)) (p i x)
  exact ⟨_,HI.sum _ fun i _ => a i,fun x => HI.sum _ fun i _ => b i x⟩
end
abbrev R1 (i : Fin 9) := Rep fun x (y : Space) => update x i y
lemma pos1 {i q v} (h : R1 i q v) (p : ∀ x, 0 ≤ q x) : 0 ≤ v := let ⟨_,a,b⟩ := h; slice a i fun x => (p x).trans_eq (b x).2.symm
structure Ok (F : Cf → ℝ) : Prop where
  sm : ContDiff ℝ (⊤ : ℕ∞) F
  cs : HasCompactSupport F
  pa : Pauli 5 F
  nm : ∫ x, F x^2 = 1
variable {F : Cf → ℝ}
def KE (F : Cf → ℝ) (i : Fin 9) (x : Cf) := 1/2*∑ k, fderiv ℝ F x (Pi.single i (ee k))*fderiv ℝ F x (Pi.single i (ee k))
lemma kinetic_eq (F x) : kinetic (fun _ => 1) F x = ∑ i, KE F i x := by simp only [kinetic,KE,mul_sum,ee]; sc; /-> x✝¹ : Fin 9;  a✝¹ : x✝¹ ∈ univ;  x✝ : Fin 3;  a✝ : x✝ ∈ univ  ⊢ (fderiv ℝ F x) (Pi.single x✝¹ (EuclideanSpace.single x✝ 1)) ^ 2 / (2 * 1) = 1 / 2 * ((fderiv ℝ F x) (Pi.single x✝¹ (EuclideanSpace.single x✝ 1)) * (fderiv ℝ F x) (Pi.single x✝¹ (EuclideanSpace.single x✝ 1))) -/ ring
def mn (F V : Cf → ℝ) := ∫ x, V x*F x*F x
def VV (n : ℕ) : Sw := ∑ k ∈ range nw, gl 3 (vc k n) (va k n) fun _ => npos n
lemma VV_eq (H : Facts) {n} (h : n < 3) (x) : VV n x = Vn n ‖x-pt (npos n)‖ := by
  rw [VV,SchwartzMap.sum_apply]; /-> ⊢ ∑ i ∈ range nw, (gl 3 (vc i n) (va i n) fun x => npos n) x = Vn n ‖x - pt (npos n)‖ -/ exact sum_congr rfl fun k hk => gl_eq (fun l hl => va_pos H hk h (mem_range.2 hl)) x
lemma kin_pos (u) : 0 ≤ kin u u := by rw [kin_eq]; /-> ⊢ 0 ≤ 1 / 2 * ∑ k, (ip ((dd k) u)) ((dd k) u) -/ exact mul_nonneg (by norm_num) (sum_nonneg fun _ _ => ip_pos _)
lemma nucs (H : Facts) (u) : 0 ≤ pot UU u u+∑ n ∈ range 3, (eta n*(8*kin u u)+ud n*ip u u+pot (VV n) u u-nZ n*nuc (pt (npos n)) u u) := by
  let U n := gl nu (fun j => if un j = n then uc j else 0) ua fun j => npos (un j)
  have e (n x) : U n x = Un n ‖x-pt (npos n)‖ := by
    rw [gl_eq fun k h => (H.1.2.1 k h).1,Un]; sc; /-> a✝ : x✝ ∈ range nu  ⊢ (if un x✝ = n then uc x✝ else 0) * G (ua x✝) (pt (npos (un x✝))) x = if un x✝ = n then uc x✝ * rexp (-ua x✝ * ‖x - pt (npos n)‖ ^ 2) else 0 -/ split_ifs with h <;> simp [h,G]
  have s : pot UU u u = ∑ n ∈ range 3, pot (U n) u u := (pot_I _ _ _).2.symm.trans ((HI.sum _ fun n _ => pot_I (U n) u u).cg (fun x => by
    --> x : Space  ⊢ UU x * u x * u x = ∑ i ∈ range 3, (U i) x * u x * u x
    simp only [← sum_mul]; congr 2
    --> ⊢ UU x = ∑ i ∈ range 3, (U i) x
    simp only [U,UU,gl_eq fun k h => (H.1.2.1 k h).1]; rw [sum_comm]
    --> ⊢ ∑ k ∈ range nu, uc k * G (ua k) (pt (npos (un k))) x = ∑ y ∈ range nu, ∑ x_1 ∈ range 3, (if un y = x_1 then uc y else 0) * G (ua y) (pt (npos (un y))) x
    exact sum_congr rfl fun j h => by simp [(H.1.2.1 j (mem_range.1 h)).2]) rfl).2
  rw [s,← sum_add_distrib]; refine sum_nonneg fun n h => ?_
  --> n : ℕ;  h : n ∈ range 3  ⊢ 0 ≤ ((pot (U n)) u) u + …
  rw [mem_range] at h
  --> h : n < 3
  have := hardy u (pt (npos n)) ((fact% H 3).2.2.1 n h) ((((nuc_I (pt (npos n)) u u).mul (nZ n)).sub ((((ip_I u u).mul (ud n)).add (pot_I (U n) u u)).add (pot_I (VV n) u u))).cg (fun x => by rw [e,VV_eq H h]; ring) rfl) fun x => nuc_le H h (norm_nonneg _)
  --> this : nZ n * ((nuc (pt (npos n))) u) u - (ud n * (ip u) u + ((pot (U n)) u) u + ((pot (VV n)) u) u) ≤ eta n * (8 * (kin u) u)
  linarith
lemma onsager (H : Facts) (x : Cf) : 2*∑ i, ∑ n ∈ range 3, VV n (x i) ≤ ∑ i, ∑ j, ww ‖x j-x i‖+∑ k ∈ range nw, wo k*slf k := by
  have e : ∑ i, ∑ n ∈ range 3, VV n (x i) = ∑ i, ∑ n ∈ range 3, Vn n ‖x i-pt (npos n)‖ := by sc; /-> x✝¹ : Fin 9;  a✝¹ : x✝¹ ∈ univ;  x✝ : ℕ;  a✝ : x✝ ∈ range 3  ⊢ (VV x✝) (x x✝¹) = Vn x✝ ‖x x✝¹ - pt (npos x✝)‖ -/ exact VV_eq H (mem_range.1 ‹_›) _
  rw [e]; simp only [Vn,ww,sum_comm (s := range 3) (t := range nw),sum_comm (s := (univ : Finset (Fin 9))) (t := range nw)]
  --> ⊢ 2 * ∑ y ∈ range nw, ∑ x_1, ∑ x_2 ∈ range 3, ∑ l ∈ range 3, vc y x_2 l * rexp (-va y x_2 l * ‖x x_1 - pt (npos x_2)‖ ^ 2) ≤ ∑ y ∈ range nw, ∑ x_1, ∑ x_2, wc y * rexp (-wa y * ‖x x_2 - x x_1‖ ^ 2) + ∑ k ∈ range nw, wo k * slf k
  rw [mul_sum,← sum_add_distrib]; refine sum_le_sum fun k h => ?_
  --> k : ℕ;  h : k ∈ range nw
  --> ⊢ 2 * ∑ x_1, ∑ x_2 ∈ range 3, ∑ l ∈ range 3, vc k x_2 l * rexp (-va k x_2 l * ‖x x_1 - pt (npos x_2)‖ ^ 2) ≤ ∑ x_1, ∑ x_2, wc k * rexp (-wa k * ‖x x_2 - x x_1‖ ^ 2) + wo k * slf k
  obtain ⟨a,b,c⟩ := (fact% H 2) k (mem_range.1 h)
  --> a : 0 < wa k;  b : 0 ≤ wo k;  c : ∀ n < 3, ∀ l < 3, 0 < rb k n l
  have a2 : 0 < 2*wa k := by positivity
  let u := ∑ i, gs (2*wa k) (x i)
  let v := ∑ n ∈ range 3, gl 3 (rq k n) (rb k n) fun _ => npos n
  have sl {ι : Type} (s : Finset ι) (f : ι → Sw) (v) : ip (∑ i ∈ s, f i) v = ∑ i ∈ s, ip (f i) v := by simp
  have e1 : wo k*ip u u = ∑ i, ∑ j, wc k*exp (-wa k*‖x j-x i‖^2) := by
    rw [sl]; simp only [u,map_sum,mul_sum]; sc
    --> x✝¹ : Fin 9;  a✝¹ : x✝¹ ∈ univ;  x✝ : Fin 9;  a✝ : x✝ ∈ univ
    --> ⊢ wo k * (ip (gs (2 * wa k) (x x✝¹))) (gs (2 * wa k) (x x✝)) = wc k * rexp (-wa k * ‖x x✝ - x x✝¹‖ ^ 2)
    rw [ip_gs a2 a2,ov,show 2*wa k*(2*wa k)/(2*wa k+2*wa k) = wa k by field_simp; ring,wc,vl_eq,G]; /-> ⊢ wo k * (rexp (-wa k * ‖x x✝ - x x✝¹‖ ^ 2) * vol (2 * wa k + 2 * wa k)) = wo k * vol (2 * wa k + 2 * wa k) * rexp (-wa k * ‖x x✝ - x x✝¹‖ ^ 2) -/ ring
  have e2 : wo k*ip v u = ∑ i, ∑ n ∈ range 3, ∑ l ∈ range 3, vc k n l*exp (-va k n l*‖x i-pt (npos n)‖^2) := by
    rw [map_sum (ip v)]; simp only [v,sl,gl,lcl,mul_sum]; sc
    --> x✝² : Fin 9;  a✝² : x✝² ∈ univ;  a✝¹ : x✝¹ ∈ range 3;  a✝ : x✝ ∈ range 3
    --> ⊢ wo k * (rq k x✝¹ x✝ * (ip (gs (rb k x✝¹ x✝) (pt (npos x✝¹)))) (gs (2 * wa k) (x x✝²))) = vc k x✝¹ x✝ * rexp (-va k x✝¹ x✝ * ‖x x✝² - pt (npos x✝¹)‖ ^ 2)
    rw [ip_gs (c _ (mem_range.1 (by assumption)) _ (mem_range.1 (by assumption))) a2,ov,vc,va,vl_eq,G]; /-> ⊢ wo k * (rq k x✝¹ x✝ * (rexp (-(rb k x✝¹ x✝ * (2 * wa k) / (rb k x✝¹ x✝ + 2 * wa k)) * ‖x x✝² - pt (npos x✝¹)‖ ^ 2) * vol (rb k x✝¹ x✝ + 2 * wa k))) = wo k * rq k x✝¹ x✝ * vol (rb k x✝¹ x✝ + 2 * wa k) * rexp (-(rb k x✝¹ x✝ * (2 * wa k) / (rb k x✝¹ x✝ + 2 * wa k)) * ‖x x✝² - pt (npos x✝¹)‖ ^ 2) -/ ring
  have e3 : ip v v = slf k := by
    rw [sl,slf]; refine sum_congr rfl fun n hn => ?_
    --> n : ℕ;  hn : n ∈ range 3
    --> ⊢ (ip (gl 3 (rq k n) (rb k n) fun x => npos n)) v = ∑ l ∈ range 3, rq k n l * ∑ m ∈ range 3, ∑ j ∈ range 3, rq k m j * ovl (rb k n l) (rb k m j) (ds (npos m 0 - npos n 0) (npos m 1 - npos n 1) (npos m 2 - npos n 2))
    rw [gl,lcl]; refine scg fun l hl => ?_
    --> l : ℕ;  hl : l < 3  ⊢ (ip (gs (rb k n l) (pt (npos n)))) v = …
    rw [map_sum]; refine sum_congr rfl fun m hm => ?_
    --> m : ℕ;  hm : m ∈ range 3
    --> ⊢ (ip (gs (rb k n l) (pt (npos n)))) (gl 3 (rq k m) (rb k m) fun x => npos m) = …
    rw [gl,lcr]; /-> ⊢ ∑ i ∈ range 3, rq k m i * (ip (gs (rb k n l) (pt (npos n)))) (gs (rb k m i) (pt (npos m))) = … -/ exact scg fun j hj => by rw [ip_gs (c n (mem_range.1 hn) l hl) (c m (mem_range.1 hm) j hj),ov_pt]
  have := mul_nonneg b (ip_pos (u-v))
  --> this : 0 ≤ wo k * (ip (u - v)) (u - v)
  simp only [map_sub,LinearMap.sub_apply,ip_symm u v,e3] at this; /-> this : 0 ≤ wo k * ((ip u) u - (ip v) u - ((ip v) u - slf k)) -/ linarith
def Iu : Finset (Fin 9) := {i | i.1 < 5}
def od (f : Fin 9 → Fin 9 → ℝ) := ∑ i, ∑ j ∈ univ.erase i, f i j
lemma od_eq (f) : od f = ∑ i, ∑ j, f i j-∑ i, f i i := by simp [od]
lemma od_sw (f) : od (fun i j => f j i) = od f := by rw [od_eq,od_eq,sum_comm]
lemma od_lt (f : Fin 9 → Fin 9 → ℝ) (h : ∀ i j, f i j = f j i) : od f = 2*∑ i, ∑ j ∈ Iio i, f i j := by
  have : ∑ i, ∑ j ∈ Ioi i, f i j = ∑ i, ∑ j ∈ Iio i, f j i := sum_comm' (by simp)
  have e : ∀ i : Fin 9, univ.erase i = Ioi i ∪ Iio i := by decide
  simp only [od,e,sum_union (disjoint_Ioi_Iio _),sum_add_distrib,this,two_mul]; /-> ⊢ ∑ i, ∑ j < i, f j i + ∑ x, ∑ x_1 < x, f x x_1 = ∑ x, ∑ x_1 < x, f x x_1 + ∑ x, ∑ x_1 < x, f x x_1 -/ simp only [h]
lemma er_split {I : Finset (Fin 9)} {i} (h : i ∈ I) (f : Fin 9 → ℝ) : ∑ j ∈ univ.erase i, f j = ∑ j ∈ I.erase i, f j+∑ j ∈ Iᶜ, f j := by
  rw [sum_erase_eq_sub h,sum_erase_eq_sub (mem_univ _),← sum_add_sum_compl I]; /-> ⊢ ∑ i ∈ I, f i + ∑ i ∈ Iᶜ, f i - f i = ∑ x ∈ I, f x - f i + ∑ j ∈ Iᶜ, f j -/ ring
lemma tl_nice (c) : Nice (tl c) := Nice.sum _ _ fun _ => ten_nice _ _
namespace Ok
variable (o : Ok F)
include o
lemma dm : Dm F := dmS (o.cs.toSchwartzMap o.sm)
lemma d1 : dot F F = 1 := by simpa [dot,sq] using o.nm
lemma n1 : HI volume (fun x => F x*F x) 1 := o.d1 ▸ dot_I o.dm o.dm
lemma au : Anti Iu F := fun i a j b n => o.pa i j n (by simp_all [Iu])
lemma ad : Anti Iuᶜ F := fun i a j b n => o.pa i j n (by simp [Iu] at a b; /-> a : 5 ≤ ↑i;  b : 5 ≤ ↑j  ⊢ ↑i < 5 ↔ ↑j < 5 -/ omega)
def sl (i : Fin 9) (x : Cf) : Sw := (o.cs.comp_isClosedEmbedding (isClosedEmbedding_update x i)).toSchwartzMap (o.sm.comp (contDiff_update _ x i))
lemma sl_eq (i x y) : o.sl i x y = F (update x i y) := rfl
lemma kI (i) : HI volume (KE F i) (∫ x, KE F i x) := .of <| (integrable_finset_sum _ fun k _ => by
  --> ⊢ Integrable (fun a => (fderiv ℝ F a) (Pi.single i (ee k)) * (fderiv ℝ F a) (Pi.single i (ee k))) volume
  have c := (o.sm.continuous_fderiv (by simp)).clm_apply (continuous_const (y := (Pi.single i (ee k) : Cf)))
  --> c : Continuous fun x => (fderiv ℝ F x) (Pi.single i (ee k))
  exact (c.mul c).integrable_of_hasCompactSupport (o.cs.fderiv_apply ℝ _).mul_left).const_mul _
lemma rk (i) : R1 i (fun x => kin (o.sl i x) (o.sl i x)) (∫ x, KE F i x) := ⟨_,o.kI i,fun x => (kin_I _ _).cg (fun y => by
  --> ⊢ KE F i ((fun x y => update x i y) x y) = 1 / 2 * ∑ k, ((dd k) (o.sl i x)) y * ((dd k) (o.sl i x)) y
  have this (k) : dd k (o.sl i x) y = fderiv ℝ F (update x i y) (Pi.single i (ee k)) := by
    refine (dd_line k _ y).unique ?_
    --> ⊢ HasDerivAt (fun t => (o.sl i x) (y + t • ee k)) ((fderiv ℝ F (update x i y)) (Pi.single i (ee k))) 0
    have e (t : ℝ) : update x i (y+t • ee k) = update x i y+t • (Pi.single i (ee k) : Cf) := by
      funext j; /-> j : Fin 9  ⊢ update x i (y + t • ee k) j = (update x i y + t • Pi.single i (ee k)) j -/ by_cases h : j = i <;> simp [h]
    simp only [sl_eq,e]
    --> ⊢ HasDerivAt (fun t => F (update x i y + t • Pi.single i (ee k))) … 0
    exact (o.sm.differentiable (by simp) _).hasFDerivAt.hasLineDerivAt _
  simp only [KE,this]) rfl⟩
lemma ri (i) : R1 i (fun x => ip (o.sl i x) (o.sl i x)) 1 := ⟨_,o.n1,fun x => ip_I (o.sl i x) (o.sl i x)⟩
lemma cI {V : Cf → ℝ} (h : Continuous V) : HI volume (fun x => V x*F x*F x) (mn F V) := .of (((h.mul o.sm.continuous).mul o.sm.continuous).integrable_of_hasCompactSupport o.cs.mul_left)
lemma rp (i) (V : Sw) : R1 i (fun x => pot V (o.sl i x) (o.sl i x)) (mn F fun x => V (x i)) := ⟨_,o.cI (by fun_prop),fun x => (pot_I _ _ _).cg (by simp [sl_eq]) rfl⟩
lemma nI (i) (R : Space) : HI volume (fun x : Cf => 1/‖x i-R‖*F x*F x) (mn F fun x => 1/‖x i-R‖) := .of (o.dm.bd.int (o.dm.cou i measurable_const fun _ _ => rfl))
lemma eI {i j} (n : j ≠ i) : HI volume (fun x : Cf => 1/‖x j-x i‖*F x*F x) (mn F fun x => 1/‖x j-x i‖) := .of (o.dm.bd.int (o.dm.cou j (measurable_pi_apply i) (by simp [n.symm])))
lemma rn (i R) : R1 i (fun x => nuc R (o.sl i x) (o.sl i x)) (mn F fun x => 1/‖x i-R‖) := ⟨_,o.nI i R,fun x => (nuc_I _ _ _).cg (by simp [sl_eq]) rfl⟩
lemma rg (i f g) : R1 i (fun x => ip f (o.sl i x)*ip g (o.sl i x)) (gam F i f g) := ⟨_,gam_I o.dm i f g,fun x => ((ip_I f (o.sl i x)).mul (an i g F x)).cg (fun y => by simp [sl_eq]; ring) (by beta_reduce; rw [← (ip_I g _).2,mul_comm]; /-> ⊢ (∫ (x_1 : Space), (fun x_2 => g x_2 * (o.sl i x) x_2) x_1) * (ip f) (o.sl i x) = an i g F x * (ip f) (o.sl i x) -/ rfl)⟩
lemma gpos {i j} (n : j ≠ i) {η} (b : Nice η) : 0 ≤ Gam F i j η := slice2 (Gam_I o.dm i j b) n fun x => by rw [(Gam_sl o.dm n b x).2]; /-> ⊢ 0 ≤ an2 i j η F x ^ 2 -/ positivity
lemma pair (H : Facts) {i j} (n : j ≠ i) : 0 ≤ (mn F fun x => 1/‖x j-x i‖)+dl*1-(mn F fun x => ww ‖x j-x i‖)-2*∑ k ∈ range ne, Gam F i j (tl (ec k))+∑ g ∈ range nc, (Gam F i j (ten (bv g) (ff (ph g)))+Gam F j i (ten (bv g) (ff (ph g)))) := by
  have e (f g) : Gam F j i (ten f g) = Gam F i j (ten g f) := by rw [Gam_ten o.dm n,Gam_ten o.dm n.symm,pj_comm o.dm n]
  simp only [e]
  --> ⊢ 0 ≤ … + ∑ x ∈ range nc, (Gam F i j (ten (bv x) (ff (ph x))) + Gam F i j (ten (ff (ph x)) (bv x)))
  refine slice2 (((((o.eI n).add (o.n1.mul dl)).sub (o.cI (by unfold ww; fun_prop))).sub ((HI.sum _ fun k _ => Gam_I o.dm i j (tl_nice _)).mul 2)).add (HI.sum _ fun g _ => (Gam_I o.dm i j (ten_nice _ _)).add (Gam_I o.dm i j (ten_nice _ _)))) n fun x => ?_
  --> x : Fin 9 → Space  ⊢ (long)
  have w (f : Space × Space → ℝ) (h : ∀ v, HI volume f v → 0 ≤ v) : 0 ≤ ∫ y, f y := by
    by_cases a : Integrable f
    --> a : Integrable f volume
    exacts [h _ (.of a),(integral_undef a).ge]
  refine w _ fun v h => ?_
  --> v : ℝ  ⊢ 0 ≤ v
  have k := (h.add ((HI.sum (range ne) fun k _ => Gam_sl o.dm n (tl_nice (ec k)) x).mul 2)).sub (HI.sum (range nc) fun g _ => (Gam_sl o.dm n (ten_nice (bv g) (ff (ph g))) x).add (Gam_sl o.dm n (ten_nice (ff (ph g)) (bv g)) x))
  have := two H (o.dm.bd.cp fun y : Space × Space => update (update x i y.1) j y.2) (k.cg (fun y => by simp only [update_self,update_of_ne n.symm]; ring) rfl)
  simp only [an2] at this; linarith
lemma gc (H : Facts) {g} (h : g < nc) (i) : ∑ j ∈ univ.erase i, Gam F i j (ten (bv g) (ff (ph g))) ≤ gam F i (bv g) (bv g)+gam F i (bw g) (bw g) := by
  obtain ⟨p,q,r⟩ := (fact% H 10) g h
  --> p : ph g < nf;  q : S (ph g) (ph g) < 1
  --> r : ∀ l < nl, gq g l < nf ∧ g1 g l < nt ∧ g2 g l < nt ∧ tp (g1 g l) = gq g l ∧ tq (g1 g l) = ph g ∧ tp (g2 g l) = ph g ∧ tq (g2 g l) = gq g l
  rw [← S_eq H p p] at q
  --> q : (ip (ff (ph g))) (ff (ph g)) < 1
  have e (t : ℝ) : bn g t = ip (bv g+t • ff (ph g)) (bv g+t • ff (ph g)) := by
    have a : ip (bv g) (bv g) = _ := lcb fun k a l b => S_eq H (r k a).1 (r l b).1
    --> a : (ip (bv g)) (bv g) = ∑ i ∈ range nl, gb g i * ∑ j ∈ range nl, gb g j * S (gq g i) (gq g j)
    have b : ip (bv g) (ff (ph g)) = _ := (lcl _ _ _ _ _).trans (scg fun k a => S_eq H (r k a).1 p)
    --> b : (ip (bv g)) (ff (ph g)) = ∑ i ∈ range nl, gb g i * S (gq g i) (ph g)
    simp only [bn,map_add,map_smul,LinearMap.add_apply,LinearMap.smul_apply,smul_eq_mul,ip_symm (ff _) (bv g),a,b,S_eq H p p]; /-> ⊢ ∑ k ∈ range nl, gb g k * ∑ l ∈ range nl, gb g l * S (gq g k) (gq g l) + 2 * t * ∑ k ∈ range nl, gb g k * S (gq g k) (ph g) + t * t * S (ph g) (ph g) = ∑ k ∈ range nl, gb g k * ∑ l ∈ range nl, gb g l * S (gq g k) (gq g l) + t * ∑ k ∈ range nl, gb g k * S (gq g k) (ph g) + t * (∑ k ∈ range nl, gb g k * S (gq g k) (ph g) + t * S (ph g) (ph g)) -/ ring
  obtain ⟨a,b⟩ := (fact% H 11).1 g h
  --> a : 0 < bn g 0;  b : 0 < bn g (gt g)
  rw [e] at a b; rw [zero_smul,add_zero] at a
  --> a : 0 < (ip (bv g)) (bv g);  b : 0 < (ip (bv g + gt g • ff (ph g))) (bv g + gt g • ff (ph g))
  obtain ⟨I,m,u,v⟩ : ∃ I, i ∈ I ∧ Anti I F ∧ Anti Iᶜ F := by
    by_cases h : i ∈ Iu
    --> h : i ∈ Iu
    exacts [⟨_,h,o.au,o.ad⟩,⟨_,mem_compl.2 h,o.ad,by simpa using o.au⟩]
  have x := gcond o.dm v i a q
  --> x : ∑ j ∈ Iᶜ.erase i, Gam F i j (ten (bv g) (ff (ph g))) ≤ gam F i (bv g) (bv g)
  rw [erase_eq_of_notMem (by simpa)] at x
  --> x : ∑ j ∈ Iᶜ, Gam F i j (ten (bv g) (ff (ph g))) ≤ gam F i (bv g) (bv g)
  rw [er_split m,add_comm]
  --> ⊢ ∑ j ∈ Iᶜ, Gam F i j (ten (bv g) (ff (ph g))) + ∑ j ∈ I.erase i, Gam F i j (ten (bv g) (ff (ph g))) ≤ …
  exact add_le_add x ((sum_congr rfl fun j h => Gam_shift o.dm u m (mem_of_mem_erase h) (ne_of_mem_erase h) _ _ _).trans_le (gcond o.dm u i b q))
lemma qc (H : Facts) (k) : ∑ s ∈ range nt, ∑ t ∈ range nt, (if k < ns then 2.0 else 6.0)*(ec k s*ec k t*S (tq s) (tq t))*(∑ i, gam F i (ff (tp t)) (ff (tp s))-S (tp s) (tp t)) ≤ od fun i j => Gam F i j (tl (ec k)) := by
  have f (s) (h : s ∈ range nt) := (fact% H 9) s (mem_range.1 h)
  --> f : ∀ s ∈ range nt, tp s < nf ∧ tq s < nf ∧ sw s < nt ∧ sw (sw s) = s ∧ tp (sw s) = tq s ∧ tq (sw s) = tp s
  have e1 : ∫ y, tl (ec k) y*tl (ec k) y = ∑ s ∈ range nt, ∑ t ∈ range nt, ec k s*ec k t*S (tq s) (tq t)*S (tp s) (tp t) :=
    ((HI.sum (range nt) fun s _ => HI.sum (range nt) fun t _ => ((ip_I (ff (tp s)) (ff (tp t))).prod (ip_I (ff (tq s)) (ff (tq t)))).mul (ec k s*ec k t)).cg (fun y => by simp only [tl,sum_mul_sum,tt,ten]; sc; ring) (sum_congr rfl fun s a => sum_congr rfl fun t b => by rw [S_eq H (f s a).1 (f t b).1,S_eq H (f s a).2.1 (f t b).2.1]; ring)).2
  have e2 (i) : nn F i (tl (ec k)) = ∑ s ∈ range nt, ∑ t ∈ range nt, ec k s*ec k t*S (tq s) (tq t)*gam F i (ff (tp t)) (ff (tp s)) := by
    refine ((HI.sum _ fun s _ => HI.sum _ fun t _ => (gam_I o.dm i (ff (tp t)) (ff (tp s))).mul (ec k s*ec k t*S (tq s) (tq t))).cg (fun x => ?_) rfl).2
    --> x : Cf
    --> ⊢ F x * ∫ (y : Space × Space), tl (ec k) y * (F (update x i y.1) * tl (ec k) (x i, y.2)) = ∑ i_1 ∈ range nt, ∑ i_2 ∈ range nt, ec k i_1 * ec k i_2 * S (tq i_1) (tq i_2) * (F x * ((ff (tp i_2)) (x i) * an i (ff (tp i_1)) F x))
    rw [← integral_const_mul]
    --> ⊢ ∫ (a : Space × Space), F x * (tl (ec k) a * (F (update x i a.1) * tl (ec k) (x i, a.2))) = …
    refine ((HI.sum (range nt) fun s _ => HI.sum (range nt) fun t _ => ((an_I o.dm i (ff (tp s)) x).prod (ip_I (ff (tq s)) (ff (tq t)))).mul (ec k s*ec k t*F x*ff (tp t) (x i))).cg (fun y => ?_) (sum_congr rfl fun s a => sum_congr rfl fun t b => by rw [S_eq H (f s a).2.1 (f t b).2.1]; ring)).2
    --> y : Space × Space
    --> ⊢ F x * (tl (ec k) y * (F (update x i y.1) * tl (ec k) (x i, y.2))) = ∑ i_1 ∈ range nt, ∑ i_2 ∈ range nt, ec k i_1 * ec k i_2 * F x * (ff (tp i_2)) (x i) * ((ff (tp i_1)) y.1 * F (update x i y.1) * ((ff (tq i_1)) y.2 * (ff (tq i_2)) y.2))
    rw [tl,sum_mul]; simp only [tl,mul_sum,tt,ten]; sc; /-> a✝¹ : x✝¹ ∈ range nt;  a✝ : x✝ ∈ range nt  ⊢ F x * (ec k x✝¹ * ((ff (tp x✝¹)) y.1 * (ff (tq x✝¹)) y.2) * (F (update x i y.1) * (ec k x✝ * ((ff (tp x✝)) (x i) * (ff (tq x✝)) y.2)))) = ec k x✝¹ * ec k x✝ * F x * (ff (tp x✝)) (x i) * ((ff (tp x✝¹)) y.1 * F (update x i y.1) * ((ff (tq x✝¹)) y.2 * (ff (tq x✝)) y.2)) -/ ring
  trans (if k < ns then 2.0 else 6.0)*(∑ i, nn F i (tl (ec k))-∫ y, tl (ec k) y*tl (ec k) y)
  --> ⊢ … ≤ (if k < ns then 2.0 else 6.0) * (∑ i, nn F i (tl (ec k)) - ∫ (y : Space × Space), tl (ec k) y * tl (ec k) y)
  · apply le_of_eq
    --> ⊢ ∑ s ∈ range nt, ∑ t ∈ range nt, (if k < ns then 2.0 else 6.0) * (ec k s * ec k t * S (tq s) (tq t)) * (∑ i, gam F i (ff (tp t)) (ff (tp s)) - S (tp s) (tp t)) = (if k < ns then 2.0 else 6.0) * (∑ i, nn F i (tl (ec k)) - ∫ (y : Space × Space), tl (ec k) y * tl (ec k) y)
    simp only [e1,e2,sum_comm (s := (univ : Finset (Fin 9))) (t := range nt),← sum_sub_distrib,mul_sum (range nt)]; sc; rw [← mul_sum]; /-> a✝¹ : x✝¹ ∈ range nt;  a✝ : x✝ ∈ range nt  ⊢ (if k < ns then 2.0 else 6.0) * (ec k x✝¹ * ec k x✝ * S (tq x✝¹) (tq x✝)) * (∑ i, gam F i (ff (tp x✝)) (ff (tp x✝¹)) - S (tp x✝¹) (tp x✝)) = (if k < ns then 2.0 else 6.0) * (ec k x✝¹ * ec k x✝ * S (tq x✝¹) (tq x✝) * ∑ i, gam F i (ff (tp x✝)) (ff (tp x✝¹)) - ec k x✝¹ * ec k x✝ * S (tq x✝¹) (tq x✝) * S (tp x✝¹) (tp x✝)) -/ ring
  --> ⊢ (if k < ns then 2.0 else 6.0) * (∑ i, nn F i (tl (ec k)) - ∫ (y : Space × Space), tl (ec k) y * tl (ec k) y) ≤ od fun i j => Gam F i j (tl (ec k))
  obtain ⟨τ,hτ⟩ : ∃ τ : ℝ, τ = if k < ns then 1 else -1 := ⟨_,rfl⟩
  have t : τ*τ=1 := by rw [hτ]; /-> ⊢ ((if k < ns then 1 else -1) * if k < ns then 1 else -1) = 1 -/ split_ifs <;> simp
  have s (y z) : tl (ec k) (z,y) = τ*tl (ec k) (y,z) := by
    simp only [tl,mul_sum]
    --> ⊢ ∑ s ∈ range nt, ec k s * tt s (z, y) = ∑ i ∈ range nt, τ * (ec k i * tt i (y, z))
    refine sum_nbij' sw sw ?_ ?_ ?_ ?_ ?_ <;> intro s h <;> simp only [mem_range,ec,tt,ten,f s h,hτ]
    --> s : ℕ;  h : s ∈ range nt
    --> ⊢ (e0 k s + (if k < ns then 1 else -1) * e0 k (sw s)) * ((ff (tp s)) z * (ff (tq s)) y) = (if k < ns then 1 else -1) * ((e0 k (sw s) + (if k < ns then 1 else -1) * e0 k s) * ((ff (tq s)) y * (ff (tp s)) z))
    split_ifs <;> ring
  obtain ⟨a,b⟩ := qcond o.dm (tl_nice _) t s o.au
  --> a : ∀ (J : Finset (Fin 9)), Anti J F → Disjoint Iu J → ∑ i ∈ Iu, nn F i (tl (ec k)) + ∑ i ∈ J, nn F i (tl (ec k)) ≤ (dot F F * ∫ (y : Space × Space), tl (ec k) y * tl (ec k) y) + ∑ j ∈ J, ∑ i ∈ Iu, Gam F j i (tl (ec k))
  --> b : τ = -1 → 4 * ∑ i ∈ Iu, nn F i (tl (ec k)) ≤ 2 * (dot F F * ∫ (y : Space × Space), tl (ec k) y * tl (ec k) y) + ∑ j ∈ Iu, ∑ i ∈ Iu.erase j, Gam F j i (tl (ec k))
  obtain ⟨c,d⟩ := qcond o.dm (tl_nice _) t s o.ad
  --> c : ∀ (J : Finset (Fin 9)), Anti J F → Disjoint Iuᶜ J → ∑ i ∈ Iuᶜ, nn F i (tl (ec k)) + ∑ i ∈ J, nn F i (tl (ec k)) ≤ (dot F F * ∫ (y : Space × Space), tl (ec k) y * tl (ec k) y) + ∑ j ∈ J, ∑ i ∈ Iuᶜ, Gam F j i (tl (ec k))
  --> d : τ = -1 → 4 * ∑ i ∈ Iuᶜ, nn F i (tl (ec k)) ≤ 2 * (dot F F * ∫ (y : Space × Space), tl (ec k) y * tl (ec k) y) + ∑ j ∈ Iuᶜ, ∑ i ∈ Iuᶜ.erase j, Gam F j i (tl (ec k))
  have a := a _ o.ad disjoint_compl_right
  --> a : ∑ i ∈ Iu, nn F i (tl (ec k)) + ∑ i ∈ Iuᶜ, nn F i (tl (ec k)) ≤ … + ∑ j ∈ Iuᶜ, ∑ i ∈ Iu, Gam F j i (tl (ec k))
  have c := c _ o.au disjoint_compl_left
  --> c : ∑ i ∈ Iuᶜ, nn F i (tl (ec k)) + ∑ i ∈ Iu, nn F i (tl (ec k)) ≤ … + ∑ j ∈ Iu, ∑ i ∈ Iuᶜ, Gam F j i (tl (ec k))
  have p (I : Finset (Fin 9)) : 0 ≤ ∑ i ∈ I, ∑ j ∈ I.erase i, Gam F i j (tl (ec k)) := sum_nonneg fun i _ => sum_nonneg fun j h => o.gpos (ne_of_mem_erase h) (tl_nice _)
  have e (I : Finset (Fin 9)) := sum_congr (s₁ := I) rfl fun i h => er_split h fun j => Gam F i j (tl (ec k))
  --> e : ∀ (I : Finset (Fin 9)), ∑ i ∈ I, ∑ j ∈ univ.erase i, Gam F i j (tl (ec k)) = ∑ i ∈ I, (∑ j ∈ I.erase i, Gam F i j (tl (ec k)) + ∑ j ∈ Iᶜ, Gam F i j (tl (ec k)))
  rw [od,← sum_add_sum_compl Iu,← sum_add_sum_compl Iu,e,e]
  --> ⊢ (if k < ns then 2.0 else 6.0) * (∑ i ∈ Iu, nn F i (tl (ec k)) + ∑ i ∈ Iuᶜ, nn F i (tl (ec k)) - …) ≤ ∑ i ∈ Iu, (∑ j ∈ Iu.erase i, Gam F i j (tl (ec k)) + ∑ j ∈ Iuᶜ, Gam F i j (tl (ec k))) + ∑ i ∈ Iuᶜ, (∑ j ∈ Iuᶜ.erase i, Gam F i j (tl (ec k)) + ∑ j ∈ Iuᶜᶜ, Gam F i j (tl (ec k)))
  simp only [sum_add_distrib,compl_compl,o.d1] at a b c d ⊢
  --> a : ∑ i ∈ Iu, nn F i (tl (ec k)) + ∑ i ∈ Iuᶜ, nn F i (tl (ec k)) ≤ (1 * ∫ (y : Space × Space), tl (ec k) y * tl (ec k) y) + ∑ j ∈ Iuᶜ, ∑ i ∈ Iu, Gam F j i (tl (ec k))
  --> b : τ = -1 → 4 * ∑ i ∈ Iu, nn F i (tl (ec k)) ≤ 2 * (1 * …) + …
  --> c : ∑ i ∈ Iuᶜ, nn F i (tl (ec k)) + ∑ i ∈ Iu, nn F i (tl (ec k)) ≤ (1 * ∫ (y : Space × Space), tl (ec k) y * tl (ec k) y) + ∑ j ∈ Iu, ∑ i ∈ Iuᶜ, Gam F j i (tl (ec k))
  --> d : τ = -1 → 4 * ∑ i ∈ Iuᶜ, nn F i (tl (ec k)) ≤ 2 * (1 * …) + …
  --> ⊢ … ≤ ∑ x ∈ Iu, ∑ j ∈ Iu.erase x, Gam F x j (tl (ec k)) + ∑ x ∈ Iu, ∑ j ∈ Iuᶜ, Gam F x j (tl (ec k)) + (∑ x ∈ Iuᶜ, ∑ j ∈ Iuᶜ.erase x, Gam F x j (tl (ec k)) + ∑ x ∈ Iuᶜ, ∑ j ∈ Iu, Gam F x j (tl (ec k)))
  split_ifs at hτ ⊢
  --> h✝ : k < ns;  hτ : τ = 1
  --> ⊢ 2.0 * (∑ i ∈ Iu, nn F i (tl (ec k)) + ∑ i ∈ Iuᶜ, nn F i (tl (ec k)) - ∫ (y : Space × Space), tl (ec k) y * tl (ec k) y) ≤ ∑ x ∈ Iu, ∑ j ∈ Iu.erase x, Gam F x j (tl (ec k)) + ∑ x ∈ Iu, ∑ j ∈ Iuᶜ, Gam F x j (tl (ec k)) + (∑ x ∈ Iuᶜ, ∑ j ∈ Iuᶜ.erase x, Gam F x j (tl (ec k)) + ∑ x ∈ Iuᶜ, ∑ j ∈ Iu, Gam F x j (tl (ec k)))
  · linarith [p Iu,p Iuᶜ]
  --> h✝ : ¬k < ns;  hτ : τ = -1
  --> ⊢ 6.0 * (∑ i ∈ Iu, nn F i (tl (ec k)) + ∑ i ∈ Iuᶜ, nn F i (tl (ec k)) - ∫ (y : Space × Space), tl (ec k) y * tl (ec k) y) ≤ ∑ x ∈ Iu, ∑ j ∈ Iu.erase x, Gam F x j (tl (ec k)) + ∑ x ∈ Iu, ∑ j ∈ Iuᶜ, Gam F x j (tl (ec k)) + (∑ x ∈ Iuᶜ, ∑ j ∈ Iuᶜ.erase x, Gam F x j (tl (ec k)) + ∑ x ∈ Iuᶜ, ∑ j ∈ Iu, Gam F x j (tl (ec k)))
  · linarith [b hτ,d hτ]
end Ok
abbrev n3 (a b c : Space) : List (ℝ × Space) := [(4,a),(1,b),(4,c)]
lemma cou_eq (a b c) (x : Cf) : coulomb (n3 a b c) x = 1/2*od (fun i j => 1/‖x j-x i‖)-(4*∑ i, 1/‖x i-a‖+∑ i, 1/‖x i-b‖+4*∑ i, 1/‖x i-c‖) := by
  rw [← od_sw,od_lt _ fun i j => by rw [norm_sub_rev]]
  --> ⊢ coulomb (n3 a b c) x = 1 / 2 * (2 * ∑ i, ∑ j < i, 1 / ‖x i - x j‖) - …
  simp [coulomb,sum_add_distrib,div_eq_mul_inv,← mul_sum,add_assoc]
lemma Ok.en (o : Ok F) (a b c) : (molecule 9 5 (n3 a b c)).energy F = ∑ i, (∫ x, KE F i x)+1/2*od (fun i j => mn F fun x => 1/‖x j-x i‖)-(4*∑ i, (mn F fun x => 1/‖x i-a‖)+∑ i, (mn F fun x => 1/‖x i-b‖)+4*∑ i, (mn F fun x => 1/‖x i-c‖))+nuclearRepulsion (n3 a b c)*1 := by
  have n (R) := HI.sum univ fun i _ => o.nI i R
  --> n : ∀ (R : Space), HI volume (fun x => ∑ i, 1 / ‖x i - R‖ * F x * F x) (∑ i, mn F fun x => 1 / ‖x i - R‖)
  refine (((((HI.sum univ fun i _ => o.kI i).add ((HI.sum univ fun i _ => HI.sum (univ.erase i) fun j h => o.eI (ne_of_mem_erase h)).mul (1/2))).sub ((((n a).mul 4).add (n b)).add ((n c).mul 4))).add (o.n1.mul _)).cg (fun x => ?_) rfl).2
  --> x : Cf
  --> ⊢ kinetic (molecule 9 5 (n3 a b c)).mass F x + (molecule 9 5 (n3 a b c)).potential x * F x ^ 2 = ∑ i, KE F i x + 1 / 2 * ∑ i, ∑ i_1 ∈ univ.erase i, 1 / ‖x i_1 - x i‖ * F x * F x - (4 * ∑ i, 1 / ‖x i - a‖ * F x * F x + ∑ i, 1 / ‖x i - b‖ * F x * F x + 4 * ∑ i, 1 / ‖x i - c‖ * F x * F x) + nuclearRepulsion (n3 a b c) * (F x * F x)
  simp only [molecule,kinetic_eq,cou_eq,od,← sum_mul]; /-> ⊢ ∑ i, KE F i x + (1 / 2 * ∑ x_1, ∑ x_2 ∈ univ.erase x_1, 1 / ‖x x_2 - x x_1‖ - (4 * ∑ i, 1 / ‖x i - a‖ + ∑ i, 1 / ‖x i - b‖ + 4 * ∑ i, 1 / ‖x i - c‖) + nuclearRepulsion (n3 a b c)) * F x ^ 2 = ∑ i, KE F i x + 1 / 2 * ((∑ i, ∑ i_1 ∈ univ.erase i, 1 / ‖x i_1 - x i‖) * F x * F x) - (4 * ((∑ i, 1 / ‖x i - a‖) * F x * F x) + (∑ i, 1 / ‖x i - b‖) * F x * F x + 4 * ((∑ i, 1 / ‖x i - c‖) * F x * F x)) + … -/ ring
lemma bdd (a b c) : BddBelow ((molecule 9 5 (n3 a b c)).energy '' {ψ | (molecule 9 5 (n3 a b c)).IsState ψ}) := by
  refine ⟨nuclearRepulsion (n3 a b c)-1458,?_⟩
  --> ⊢ nuclearRepulsion (n3 a b c) - 1458 ∈ lowerBounds …
  rintro _ ⟨F,⟨p,q,r,s⟩,rfl⟩
  --> F : (Fin 9 → Space) → ℝ;  p : ContDiff ℝ (↑⊤) F;  q : HasCompactSupport F
  --> r : (molecule 9 5 (n3 a b c)).Allowed F;  s : ∫ (x : Fin 9 → Space), F x ^ 2 = 1
  --> ⊢ nuclearRepulsion (n3 a b c) - 1458 ≤ (molecule 9 5 (n3 a b c)).energy F
  have o : Ok F := ⟨p,q,r,s⟩
  have h (R) := sum_nonneg (s := univ) fun i _ => pos1 ((((o.rk i).mul (1/9)).add ((o.ri i).mul 18)).sub (o.rn i R)) fun x => by
    --> R : Space;  i : Fin 9;  x✝ : i ∈ univ;  x : Cf
    --> ⊢ 0 ≤ 1 / 9 * (kin (o.sl i x)) (o.sl i x) + 18 * (ip (o.sl i x)) (o.sl i x) - ((nuc R) (o.sl i x)) (o.sl i x)
    generalize o.sl i x = u
    --> u : Sw  ⊢ 0 ≤ 1 / 9 * (kin u) u + 18 * (ip u) u - ((nuc R) u) u
    have := hardy u R (η := 1/72) (V := fun x => 1/‖x-R‖-18) (by norm_num) (((nuc_I R u u).sub ((ip_I u u).mul 18)).cg (fun _ => by ring) rfl) fun x => by
      --> x : Space  ⊢ (1 / ‖x - R‖ - 18) * ‖x - R‖ ^ 2 ≤ 1 / 72
      have : 1/‖x-R‖*‖x-R‖^2 = ‖x-R‖ := by rw [one_div,sq,← mul_assoc,inv_mul_mul_self]
      nlinarith [sq_nonneg (‖x-R‖-1/36)]
    --> this : ((nuc R) u) u - 18 * (ip u) u ≤ 1 / 72 * (8 * (kin u) u)
    linarith
  --> h : ∀ (R : Space), 0 ≤ ∑ i, ((1 / 9 * ∫ (x : Cf), KE F i x) + 18 * 1 - mn F fun x => 1 / ‖x i - R‖)
  simp only [sum_sub_distrib,sum_add_distrib,← mul_sum,sum_const,card_fin,nsmul_eq_mul,Nat.cast_ofNat] at h
  --> h : ∀ (R : Space), 0 ≤ (1 / 9 * ∑ i, ∫ (x : Cf), KE F i x) + 18 * (9 * 1) - ∑ x, mn F fun x_1 => 1 / ‖x_1 x - R‖
  have : 0 ≤ od fun i j => mn F fun x => 1/‖x j-x i‖ := sum_nonneg fun i _ => sum_nonneg fun j _ => integral_nonneg fun x => by simp only [Pi.zero_apply,mul_assoc,← sq]; /-> i : Fin 9;  x✝¹ : i ∈ univ;  j : Fin 9;  x✝ : j ∈ univ.erase i;  x : Cf  ⊢ 0 ≤ 1 / ‖x j - x i‖ * F x ^ 2 -/ positivity
  rw [o.en]; /-> ⊢ nuclearRepulsion (n3 a b c) - 1458 ≤ ((∑ i, ∫ (x : Cf), KE F i x) + 1 / 2 * od fun i j => mn F fun x => 1 / ‖x j - x i‖) - (((4 * ∑ i, mn F fun x => 1 / ‖x i - a‖) + ∑ i, mn F fun x => 1 / ‖x i - b‖) + 4 * ∑ i, mn F fun x => 1 / ‖x i - c‖) + nuclearRepulsion (n3 a b c) * 1 -/ linarith [h a,h b,h c]
lemma Ok.low (o : Ok F) (H : Facts) : LOWER ≤ (molecule 9 5 (n3 (pt (npos 0)) (pt (npos 1)) (pt (npos 2)))).energy F := by
  have a := sum_nonneg (s := univ) fun i _ => pos1 (((((((o.rk i).add ((o.ri i).mul mu)).mul (lam+lam*kk)).sub (o.rp i UU)).add (Rep.sum nt fun s => Rep.sum nt fun t => (o.rg i (ff (tp t)) (ff (tp s))).mul (Zm s t))).sub (Rep.sum nc fun g => (o.rg i (bv g) (bv g)).add (o.rg i (bw g) (bw g)))).add (Rep.sum no fun k => o.rg i (pv k) (pv k))) fun x => one H _
  --> a : 0 ≤ ∑ i, (((lam + lam * kk) * ((∫ (x : Cf), KE F i x) + mu * 1) - mn F fun x => UU (x i)) + ∑ i_1 ∈ range nt, ∑ i_2 ∈ range nt, Zm i_1 i_2 * gam F i (ff (tp i_2)) (ff (tp i_1)) - ∑ i_1 ∈ range nc, (gam F i (bv i_1) (bv i_1) + gam F i (bw i_1) (bw i_1)) + ∑ i_1 ∈ range no, gam F i (pv i_1) (pv i_1))
  have b := sum_nonneg (s := univ) fun i _ => pos1 ((o.rp i UU).add (Rep.sum 3 fun n => (((((o.rk i).mul 8).mul (eta n)).add ((o.ri i).mul (ud n))).add (o.rp i (VV n))).sub ((o.rn i (pt (npos n))).mul (nZ n)))) fun x => nucs H _
  --> b : 0 ≤ ∑ i, ((mn F fun x => UU (x i)) + ∑ i_1 ∈ range 3, ((eta i_1 * (8 * ∫ (x : Cf), KE F i x) + ud i_1 * 1 + mn F fun x => (VV i_1) (x i)) - nZ i_1 * mn F fun x => 1 / ‖x i - pt (npos i_1)‖))
  have c := sum_nonneg (s := univ) fun i _ => sum_nonneg (s := univ.erase i) fun j h => o.pair H (ne_of_mem_erase h)
  --> c : 0 ≤ ∑ i, ∑ i_1 ∈ univ.erase i, (((mn F fun x => 1 / ‖x i_1 - x i‖) + dl * 1 - mn F fun x => ww ‖x i_1 - x i‖) - 2 * ∑ k ∈ range ne, Gam F i i_1 (tl (ec k)) + ∑ g ∈ range nc, (Gam F i i_1 (ten (bv g) (ff (ph g))) + Gam F i_1 i (ten (bv g) (ff (ph g)))))
  have d := sum_le_sum (s := univ) fun i _ => sum_comm.trans_le (sum_le_sum fun g h => o.gc H (mem_range.1 h) i)
  --> d : ∑ i, ∑ x ∈ univ.erase i, ∑ y ∈ range nc, Gam F i x (ten (bv y) (ff (ph y))) ≤ ∑ i, ∑ i_1 ∈ range nc, (gam F i (bv i_1) (bv i_1) + gam F i (bw i_1) (bw i_1))
  have e : ∑ i, ∑ s ∈ range nt, ∑ t ∈ range nt, Zm s t*gam F i (ff (tp t)) (ff (tp s))-∑ s ∈ range nt, ∑ t ∈ range nt, Zm s t*S (tp s) (tp t) ≤ ∑ i, ∑ j ∈ univ.erase i, ∑ k ∈ range ne, Gam F i j (tl (ec k)) := by
    refine le_trans (le_of_eq ?_) ((sum_le_sum (s := range ne) fun k _ => o.qc H k).trans_eq ?_)
    --> ⊢ … = ∑ i ∈ range ne, ∑ s ∈ range nt, ∑ t ∈ range nt, (if i < ns then 2.0 else 6.0) * (ec i s * ec i t * S (tq s) (tq t)) * (∑ i, gam F i (ff (tp t)) (ff (tp s)) - S (tp s) (tp t))
    · simp only [sum_comm (s := (univ : Finset (Fin 9))) (t := range nt),sum_comm (s := range ne) (t := range nt),← sum_sub_distrib]; sc
      --> x✝¹ : ℕ;  a✝¹ : x✝¹ ∈ range nt;  x✝ : ℕ;  a✝ : x✝ ∈ range nt
      --> ⊢ ∑ x, Zm x✝¹ x✝ * gam F x (ff (tp x✝)) (ff (tp x✝¹)) - Zm x✝¹ x✝ * S (tp x✝¹) (tp x✝) = ∑ x ∈ range ne, (if x < ns then 2.0 else 6.0) * (ec x x✝¹ * ec x x✝ * S (tq x✝¹) (tq x✝)) * (∑ i, gam F i (ff (tp x✝)) (ff (tp x✝¹)) - S (tp x✝¹) (tp x✝))
      rw [← sum_mul,← mul_sum,← mul_sub]; /-> ⊢ Zm x✝¹ x✝ * … = (∑ i ∈ range ne, (if i < ns then 2.0 else 6.0) * (ec i x✝¹ * ec i x✝ * S (tq x✝¹) (tq x✝))) * (∑ i, gam F i (ff (tp x✝)) (ff (tp x✝¹)) - S (tp x✝¹) (tp x✝)) -/ rfl
    --> ⊢ (∑ i ∈ range ne, od fun i_1 j => Gam F i_1 j (tl (ec i))) = …
    · unfold od; rw [sum_comm]; sc; /-> x✝ : Fin 9;  a✝ : x✝ ∈ univ  ⊢ ∑ x ∈ range ne, ∑ j ∈ univ.erase x✝, (fun i j => Gam F i j (tl (ec x))) x✝ j = ∑ j ∈ univ.erase x✝, ∑ k ∈ range ne, Gam F x✝ j (tl (ec k)) -/ exact sum_comm
  have f : ∑ i, ∑ k ∈ range no, gam F i (pv k) (pv k) ≤ 2*∑ k ∈ range no, pn k := by
    rw [sum_comm,mul_sum]; refine sum_le_sum fun k h => ?_
    --> k : ℕ;  h : k ∈ range no  ⊢ ∑ x, gam F x (pv k) (pv k) ≤ 2 * pn k
    have l : ip (pv k) (pv k) < pn k := (lcb fun i a j b => S_eq H a b).trans_lt ((fact% H 11).2 k (mem_range.1 h))
    simpa only [sum_add_sum_compl,o.d1,mul_one,two_mul] using add_le_add (pauli1 o.dm o.au l) (pauli1 o.dm o.ad l)
  have g := ((HI.sum univ fun i _ => HI.sum (range 3) fun n _ => o.cI (V := fun x => VV n (x i)) (by fun_prop)).mul 2).le ((HI.sum univ fun i _ => HI.sum (univ.erase i) fun j _ => o.cI (V := fun x => ww ‖x j-x i‖) (by unfold ww; fun_prop)).add (o.n1.mul (9*ww 0+∑ k ∈ range nw, wo k*slf k))) fun x => by
    --> x : Cf
    --> ⊢ 2 * ∑ i, ∑ i_1 ∈ range 3, (VV i_1) (x i) * F x * F x ≤ ∑ i, ∑ i_1 ∈ univ.erase i, ww ‖x i_1 - x i‖ * F x * F x + (9 * ww 0 + ∑ k ∈ range nw, wo k * slf k) * (F x * F x)
    have := mul_le_mul_of_nonneg_right (onsager H x) (mul_self_nonneg (F x))
    --> this : (2 * ∑ i, ∑ n ∈ range 3, (VV n) (x i)) * (F x * F x) ≤ (∑ i, ∑ j, ww ‖x j - x i‖ + ∑ k ∈ range nw, wo k * slf k) * (F x * F x)
    simp only [← sum_mul]; simp; /-> ⊢ 2 * ((∑ i, ∑ i_1 ∈ range 3, (VV i_1) (x i)) * F x * F x) ≤ (∑ x_1, ∑ i, ww ‖x i - x x_1‖ - 9 * ww 0) * F x * F x + … -/ linarith only [this]
  --> g : (2 * ∑ i, ∑ i_1 ∈ range 3, mn F fun x => (VV i_1) (x i)) ≤ (∑ i, ∑ i_1 ∈ univ.erase i, mn F fun x => ww ‖x i_1 - x i‖) + (9 * ww 0 + ∑ k ∈ range nw, wo k * slf k) * 1
  have k := mul_le_mul_of_nonneg_right (fact% H 3).2.2.2 (sum_nonneg (s := univ) fun i _ => pos1 (o.rk i) fun _ => kin_pos _)
  --> k : (lam + lam * kk + 8 * ∑ n ∈ range 3, eta n) * ∑ i, ∫ (x : Cf), KE F i x ≤ 1 * ∑ i, ∫ (x : Cf), KE F i x
  have l := fact% H 14
  --> l : LOWER ≤ 3.6 + 4 / 5.5 - 9 * ((lam + lam * kk) * mu + ∑ n ∈ range 3, ud n) - 36 * dl - 9 / 2 * ww 0 - (∑ k ∈ range nw, wo k * slf k) / 2 - 2 * ∑ o ∈ range no, pn o - ∑ s ∈ range nt, ∑ t ∈ range nt, Zm s t * S (tp s) (tp t)
  have r : nuclearRepulsion (n3 (pt (npos 0)) (pt (npos 1)) (pt (npos 2))) = 3.6+4/5.5 := by
    have this (n m) : ‖pt (npos n)-pt (npos m)‖ = |nz n-nz m| := by
      rw [← sq_eq_sq₀ (norm_nonneg _) (abs_nonneg _),pt_d]; /-> ⊢ ds (npos n 0 - npos m 0) (npos n 1 - npos m 1) (npos n 2 - npos m 2) = |nz n - nz m| ^ 2 -/ simp [ds,npos,sq]
    norm_num [nuclearRepulsion,this,nz]
  rw [o.en,r]
  --> ⊢ LOWER ≤ ((∑ i, ∫ (x : Cf), KE F i x) + 1 / 2 * od fun i j => mn F fun x => 1 / ‖x j - x i‖) - (((4 * ∑ i, mn F fun x => 1 / ‖x i - pt (npos 0)‖) + ∑ i, mn F fun x => 1 / ‖x i - pt (npos 1)‖) + 4 * ∑ i, mn F fun x => 1 / ‖x i - pt (npos 2)‖) + (3.6 + 4 / 5.5) * 1
  simp only [sum_range_succ,sum_range_zero,zero_add,sum_sub_distrib,sum_add_distrib,← mul_sum,sum_const,card_erase_of_mem (mem_univ _),card_fin,nsmul_eq_mul,Nat.reduceSub,Nat.cast_ofNat,show nZ 0 = 4 by simp [nZ],show nZ 1 = 1 by simp [nZ],show nZ 2 = 4 by simp [nZ],od] at a b c d g k l ⊢
  --> a : 0 ≤ ((lam + lam * kk) * ((∑ x, ∫ (x_1 : Cf), KE F x x_1) + mu * (9 * 1)) - ∑ x, mn F fun x_1 => UU (x_1 x)) + ∑ x, ∑ i ∈ range nt, ∑ i_1 ∈ range nt, Zm i i_1 * gam F x (ff (tp i_1)) (ff (tp i)) - (∑ x, ∑ x_1 ∈ range nc, gam F x (bv x_1) (bv x_1) + ∑ x, ∑ x_1 ∈ range nc, gam F x (bw x_1) (bw x_1)) + ∑ x, ∑ i ∈ range no, gam F x (pv i) (pv i)
  --> c : 0 ≤ ((∑ x, ∑ x_1 ∈ univ.erase x, mn F fun x_2 => 1 / ‖x_2 x_1 - x_2 x‖) + dl * (8 * (9 * 1)) - ∑ x, ∑ x_1 ∈ univ.erase x, mn F fun x_2 => ww ‖x_2 x_1 - x_2 x‖) - 2 * ∑ i, ∑ i_1 ∈ univ.erase i, … + (∑ x, ∑ x_1 ∈ univ.erase x, ∑ x_2 ∈ range nc, Gam F x x_1 (ten (bv x_2) (ff (ph x_2))) + ∑ x, ∑ x_1 ∈ univ.erase x, ∑ x_2 ∈ range nc, Gam F x_1 x (ten (bv x_2) (ff (ph x_2))))
  --> d : … ≤ ∑ x, ∑ x_1 ∈ range nc, gam F x (bv x_1) (bv x_1) + ∑ x, ∑ x_1 ∈ range nc, gam F x (bw x_1) (bw x_1)
  --> g : 2 * (((∑ x, mn F fun x_1 => (VV 0) (x_1 x)) + ∑ x, mn F fun x_1 => (VV 1) (x_1 x)) + ∑ x, mn F fun x_1 => (VV 2) (x_1 x)) ≤ …
  --> k : (lam + lam * kk + 8 * (eta 0 + eta 1 + eta 2)) * ∑ i, ∫ (x : Cf), KE F i x ≤ 1 * ∑ i, ∫ (x : Cf), KE F i x
  --> l : LOWER ≤ 3.6 + 4 / 5.5 - 9 * ((lam + lam * kk) * mu + (ud 0 + ud 1 + ud 2)) - 36 * dl - 9 / 2 * ww 0 - (∑ k ∈ range nw, wo k * slf k) / 2 - 2 * ∑ o ∈ range no, pn o - …
  --> ⊢ LOWER ≤ ((∑ i, ∫ (x : Cf), KE F i x) + 1 / 2 * ∑ x, ∑ x_1 ∈ univ.erase x, mn F fun x_2 => 1 / ‖x_2 x_1 - x_2 x‖) - … + (3.6 + 4 / 5.5) * 1
  norm_num only at l ⊢
  --> l : LOWER ≤ 238 / 55 - … - 36 * dl - 9 / 2 * ww 0 - (∑ k ∈ range nw, wo k * slf k) / 2 - 2 * ∑ o ∈ range no, pn o - …
  --> ⊢ LOWER ≤ … + 238 / 55
  have sy := sum_comm' (s := (univ : Finset (Fin 9))) (t := fun i => univ.erase i) (t' := univ) (s' := fun i => univ.erase i) (f := fun i j => ∑ y ∈ range nc, Gam F i j (ten (bv y) (ff (ph y)))) (by intro x y; /-> x y : Fin 9  ⊢ x ∈ univ ∧ y ∈ univ.erase x ↔ x ∈ univ.erase y ∧ y ∈ univ -/ simp [eq_comm])
  --> sy : ∑ x, ∑ y ∈ univ.erase x, ∑ y_1 ∈ range nc, Gam F x y (ten (bv y_1) (ff (ph y_1))) = ∑ y, ∑ x ∈ univ.erase y, ∑ y_1 ∈ range nc, Gam F x y (ten (bv y_1) (ff (ph y_1)))
  linarith
end Numerics

end

end
section
open MeasureTheory Real Finset Filter Topology Function
noncomputable section
namespace Numerics
def Tr (T V : ℝ) (a b c : Space) := ∃ (F : Cf → ℝ) (N : ℝ), 0 < N ∧ ContDiff ℝ (⊤ : ℕ∞) F ∧ Pauli 5 F ∧ HI volume (fun x => F x^2) N ∧ HI volume (kinetic (fun _ => 1) F) (T*N) ∧ HI volume (fun x => coulomb (n3 a b c) x*F x^2) (V*N)
lemma Tr.aff {T V a b c} {s : ℝ} (t) (hs : s ≠ 0) (h : Tr T V (s • a+t) (s • b+t) (s • c+t)) : Tr (s^2*T) (|s| * V) a b c := by
  obtain ⟨F,N,p,sm,pa,n,k,v⟩ := h
  --> F : Cf → ℝ;  N : ℝ;  p : 0 < N;  sm : ContDiff ℝ (↑⊤) F;  pa : Pauli 5 F
  --> n : HI volume (fun x => F x ^ 2) N;  k : HI volume (kinetic (fun x => 1) F) (T * N)
  --> v : HI volume (fun x => coulomb (n3 (s • a + t) (s • b + t) (s • c + t)) x * F x ^ 2) (V * N)
  let J := |(s^Module.finrank ℝ Cf)⁻¹|
  let A (x : Cf) : Cf := s • x+fun _ => t
  have I {f : Cf → ℝ} {v} (h : HI volume f v) : HI volume (fun x => f (A x)) (J*v) := ⟨(h.1.comp_add_right fun _ => t).comp_smul hs, by
    --> f : Cf → ℝ;  v : ℝ;  h : HI volume f v  ⊢ ∫ (x : Cf), (fun x => f (A x)) x = J * v
    rw [← h.2,← integral_add_right_eq_self f fun _ => t]; /-> ⊢ ∫ (x : Cf), (fun x => f (A x)) x = J * ∫ (x : Cf), f (x + fun x => t) ∂volume -/ exact Measure.integral_comp_smul volume (fun x : Cf => f (x+fun _ => t)) s⟩
  refine ⟨fun x => F (A x),J*N,by positivity,sm.comp (by fun_prop),fun i j a b x => pa i j a b (A x),I n,((I k).mul (s^2)).cg (fun x => ?_) (by ring),((I v).mul |s|).cg (fun x => ?_) (by ring)⟩
  --> x : Cf  ⊢ kinetic (fun x => 1) (fun x => F (A x)) x = s ^ 2 * kinetic (fun x => 1) F (A x)
  · have d : HasFDerivAt (fun x => F (A x)) _ x := (sm.differentiable (by simp) (A x)).hasFDerivAt.comp x (((hasFDerivAt_id x).const_smul s).add_const fun _ => t)
    --> d : HasFDerivAt (fun x => F (A x)) (fderiv ℝ F (A x) ∘SL (s • ContinuousLinearMap.id ℝ Cf)) x
    simp [kinetic,d.fderiv,mul_sum,mul_pow,mul_div_assoc]
  --> x : Cf
  --> ⊢ coulomb (n3 a b c) x * (fun x => F (A x)) x ^ 2 = |s| * (coulomb (n3 (s • a + t) (s • b + t) (s • c + t)) (A x) * F (A x) ^ 2)
  · have e (u v : Space) : 1/‖u-v‖ = |s| * (1/‖s • u+t-(s • v+t)‖) := by
      rw [add_sub_add_right_eq_sub,← smul_sub,norm_smul,norm_eq_abs]; /-> ⊢ 1 / ‖u - v‖ = |s| * (1 / (|s| * ‖u - v‖)) -/ field_simp
    rw [cou_eq,cou_eq]; simp only [od,e (x _),← mul_sum,A,Pi.add_apply,Pi.smul_apply]; ring
def CI (f : ℝ → Cf → ℝ) := ∃ v : ℝ → ℝ, Continuous v ∧ ∀ e, HI volume (f e) (v e)
lemma CI.add {f g} : CI f → CI g → CI fun e x => f e x+g e x := fun ⟨_,a,b⟩ ⟨_,c,d⟩ => ⟨_,a.add c,fun e => (b e).add (d e)⟩
lemma CI.mul {f} : CI f → CI fun e x => e*f e x := fun ⟨_,a,b⟩ => ⟨_,continuous_id.mul a,fun e => (b e).mul e⟩
lemma CI.cg {f g} (h : CI f) (k : ∀ e x, g e x = f e x) : CI g := by rwa [funext₂ k]
lemma CI.sum {n} {f : Fin n → ℝ → Cf → ℝ} (h : ∀ i, CI (f i)) : CI fun e x => ∑ i, f i e x := by
  choose v a b using h
  --> v : Fin n → ℝ → ℝ;  a : ∀ (i : Fin n), Continuous (v i)
  --> b : ∀ (i : Fin n) (e : ℝ), HI volume (f i e) (v i e)
  exact ⟨_,continuous_finset_sum univ fun i _ => a i,fun e => HI.sum _ fun i _ => b i e⟩
lemma CI.of {f b c : Cf → ℝ} (i : Integrable f) (p : Continuous b) (q : Continuous c) (s : HasCompactSupport c) : CI fun e x => b (e • x)*c (e • x)*f x := by
  obtain ⟨C,h⟩ := (p.mul q).bounded_above_of_compact_support s.mul_left
  --> C : ℝ;  h : ∀ (x : Cf), ‖(b * c) x‖ ≤ C
  have I (e : ℝ) : Integrable fun x => b (e • x)*c (e • x)*f x := i.bdd_mul (by fun_prop : Continuous _).aestronglyMeasurable (.of_forall fun x => h _)
  refine ⟨_,continuous_of_dominated (fun e => (I e).1) (fun e => .of_forall fun x => ?_) (i.norm.const_mul C) (.of_forall fun x => by fun_prop),fun e => .of (I e)⟩
  --> e : ℝ;  x : Cf  ⊢ ‖b (e • x) * c (e • x) * f x‖ ≤ C * ‖f x‖
  rw [norm_mul]; gcongr; /-> ⊢ ‖b (e • x) * c (e • x)‖ ≤ C -/ exact h _
lemma cutoff : ∃ χ : Cf → ℝ, ContDiff ℝ (⊤ : ℕ∞) χ ∧ HasCompactSupport χ ∧ χ 0 = 1 ∧ ∀ (σ : Equiv.Perm (Fin 9)) x, χ (x ∘ σ) = χ x := …  -- left out, as it's much like another proof
lemma Tr.le {T V a b c} (h : Tr T V a b c) : (∃ ψ, Ok ψ) ∧ (molecule 9 5 (n3 a b c)).groundEnergy ≤ T+V+nuclearRepulsion (n3 a b c) := by
  obtain ⟨F,N,p,sm,pa,n,k,v⟩ := h
  --> F : Cf → ℝ;  N : ℝ;  p : 0 < N;  sm : ContDiff ℝ (↑⊤) F;  pa : Pauli 5 F
  --> n : HI volume (fun x => F x ^ 2) N;  k : HI volume (kinetic (fun x => 1) F) (T * N)
  --> v : HI volume (fun x => coulomb (n3 a b c) x * F x ^ 2) (V * N)
  obtain ⟨χ,cs,cc,c0,cp⟩ := cutoff
  --> χ : Cf → ℝ;  cs : ContDiff ℝ (↑⊤) χ;  cc : HasCompactSupport χ;  c0 : χ 0 = 1
  --> cp : ∀ (σ : Equiv.Perm (Fin 9)) (x : Fin 9 → Space), χ (x ∘ ⇑σ) = χ x
  let M := molecule 9 5 (n3 a b c)
  let P (e : ℝ) (x) := χ (e • x)*F x
  have ps (e) : ContDiff ℝ (⊤ : ℕ∞) (P e) := by fun_prop
  have P0 : P 0 = F := by simp [P,c0]
  have c1 := cs.continuous
  --> c1 : Continuous χ
  have v : HI volume (fun x => M.potential x*F x^2) _ := (v.add (n.mul (nuclearRepulsion (n3 a b c)))).cg (fun x => add_mul _ _ _) rfl
  --> v : HI volume (fun x => M.potential x * F x ^ 2) (V * N + nuclearRepulsion (n3 a b c) * N)
  obtain ⟨A,ac,ai⟩ : CI fun e x => P e x^2 := (CI.of n.1 c1 c1 cc).cg fun e x => by simp only [P]; /-> e : ℝ;  x : Cf  ⊢ (χ (e • x) * F x) ^ 2 = χ (e • x) * χ (e • x) * F x ^ 2 -/ ring
  obtain ⟨B,bc,bi⟩ : CI fun e x => kinetic (fun _ => 1) (P e) x+M.potential x*P e x^2 := by
    refine CI.add (CI.sum fun i => CI.sum fun j => ?_) ((CI.of v.1 c1 c1 cc).cg fun e x => by simp only [P]; /-> e : ℝ;  x : Cf  ⊢ M.potential x * (χ (e • x) * F x) ^ 2 = χ (e • x) * χ (e • x) * (M.potential x * F x ^ 2) -/ ring)
    --> i : Fin 9;  j : Fin 3
    --> ⊢ CI fun e x => (fderiv ℝ (P e) x) (Pi.single i (EuclideanSpace.single j 1)) ^ 2 / (2 * (fun x => 1) i)
    have le (x) : fderiv ℝ F x (Pi.single i (EuclideanSpace.single j 1))^2/(2*1) ≤ kinetic (fun _ => 1) F x := by
      refine le_trans ?_ (single_le_sum (fun _ _ => by positivity) (mem_univ i))
      --> ⊢ … ≤ ∑ k, (fderiv ℝ F x) (Pi.single i (EuclideanSpace.single k 1)) ^ 2 / (2 * (fun x => 1) i)
      exact single_le_sum (f := fun j => fderiv ℝ F x (Pi.single i (EuclideanSpace.single j 1))^2/(2*1)) (fun _ _ => by positivity) (mem_univ j)
    --> le : ∀ (x : Cf), (fderiv ℝ F x) (Pi.single i (EuclideanSpace.single j 1)) ^ 2 / (2 * 1) ≤ kinetic (fun x => 1) F x
    generalize (Pi.single i (EuclideanSpace.single j 1) : Cf) = w at le ⊢
    --> w : Fin 9 → Space;  le : ∀ (x : Cf), (fderiv ℝ F x) w ^ 2 / (2 * 1) ≤ kinetic (fun x => 1) F x
    --> ⊢ CI fun e x => (fderiv ℝ (P e) x) w ^ 2 / (2 * (fun x => 1) i)
    have d1 := (sm.continuous_fderiv (by simp)).clm_apply (continuous_const (y := w))
    --> d1 : Continuous fun x => (fderiv ℝ F x) w
    have d2 := (cs.continuous_fderiv (by simp)).clm_apply (continuous_const (y := w))
    --> d2 : Continuous fun x => (fderiv ℝ χ x) w
    have i1 : Integrable fun x => fderiv ℝ F x w^2/(2*1) := k.1.mono' ((d1.pow 2).div_const _).aestronglyMeasurable (.of_forall fun x => by rw [norm_of_nonneg (by positivity)]; /-> x : Fin 9 → Space  ⊢ (fderiv ℝ F x) w ^ 2 / (2 * 1) ≤ kinetic (fun x => 1) F x -/ exact le x)
    have i2 : Integrable fun x => fderiv ℝ F x w*F x := (k.add n).1.mono' (d1.mul sm.continuous).aestronglyMeasurable (.of_forall fun x => by rw [norm_eq_abs,abs_le]; /-> x : Fin 9 → Space  ⊢ -(kinetic (fun x => 1) F x + F x ^ 2) ≤ (fderiv ℝ F x) w * F x ∧ (fderiv ℝ F x) w * F x ≤ kinetic (fun x => 1) F x + F x ^ 2 -/ constructor <;> linarith [le x,sq_nonneg (F x),sq_nonneg (fderiv ℝ F x w+F x),sq_nonneg (fderiv ℝ F x w-F x)])
    refine (((CI.of i1 c1 c1 cc).add (CI.of i2 d2 c1 cc).mul).add (CI.of (n.1.div_const 2) d2 d2 (cc.fderiv_apply ℝ w)).mul.mul).cg fun e x => ?_
    --> e : ℝ;  x : Cf
    --> ⊢ … = χ (e • x) * χ (e • x) * ((fderiv ℝ F x) w ^ 2 / (2 * 1)) + e * ((fderiv ℝ χ (e • x)) w * χ (e • x) * ((fderiv ℝ F x) w * F x)) + e * (e * ((fderiv ℝ χ (e • x)) w * (fderiv ℝ χ (e • x)) w * (F x ^ 2 / 2)))
    have d : HasFDerivAt (P e) _ x := ((cs.differentiable (by simp) (e • x)).hasFDerivAt.comp x ((hasFDerivAt_id x).const_smul e)).mul (sm.differentiable (by simp) x).hasFDerivAt
    --> d : HasFDerivAt (P e) ((χ ∘ HSMul.hSMul e) x • fderiv ℝ F x + F x • fderiv ℝ χ (e • x) ∘SL (e • ContinuousLinearMap.id ℝ Cf)) x
    simp [d.fderiv]; /-> ⊢ (χ (e • x) * (fderiv ℝ F x) w + F x * (e * (fderiv ℝ χ (e • x)) w)) ^ 2 / 2 = χ (e • x) * χ (e • x) * ((fderiv ℝ F x) w ^ 2 / 2) + … + … -/ ring
  --> B : ℝ → ℝ;  bc : Continuous B
  --> bi : ∀ (e : ℝ), HI volume ((fun e x => kinetic (fun x => 1) (P e) x + M.potential x * P e x ^ 2) e) (B e)
  have a0 : A 0 = N := by rw [← (ai 0).2,← n.2]; /-> ⊢ ∫ (x : Cf), (fun e x => P e x ^ 2) 0 x = ∫ (x : Cf), (fun x => F x ^ 2) x -/ simp only [P0]
  have b0 : B 0/A 0 = T+V+nuclearRepulsion (n3 a b c) := by rw [← (bi 0).2,a0]; simp only [P0]; rw [(k.add v).2]; field_simp; /-> ⊢ T + (V + nuclearRepulsion (n3 a b c)) = T + V + nuclearRepulsion (n3 a b c) -/ ring
  have ev : ∀ᶠ e in 𝓝[≠] (0:ℝ), (∃ ψ, Ok ψ) ∧ M.groundEnergy ≤ B e/A e := by
    filter_upwards [self_mem_nhdsWithin,((ac.tendsto 0).eventually_const_lt (a0 ▸ p)).filter_mono nhdsWithin_le_nhds] with e e0 ap
    --> e : ℝ;  e0 : e ∈ {0}ᶜ;  ap : 0 < A e
    obtain ⟨s,hs⟩ : ∃ s : ℝ, s^2 = (A e)⁻¹ := ⟨_,sq_sqrt (by positivity)⟩
    have o : Ok fun x => s*P e x := ⟨contDiff_const.mul (ps e),(cc.comp_smul (c := e) e0).mul_right.mul_left,fun i j a b x => by
      --> v✝ : HI volume (fun x => coulomb (n3 a✝ b✝ c) x * F x ^ 2) (V * N)
      --> v : HI volume (fun x => M.potential x * F x ^ 2) (V * N + nuclearRepulsion (n3 a✝ b✝ c) * N)
      --> b0 : B 0 / A 0 = T + V + nuclearRepulsion (n3 a✝ b✝ c);  i j : Fin 9;  a : i ≠ j;  b : ↑i < 5 ↔ ↑j < 5
      --> x : Fin 9 → Space  ⊢ s * P e (x ∘ ⇑(Equiv.swap i j)) = -(s * P e x)
      have : χ (e • (x ∘ Equiv.swap i j)) = _ := cp (Equiv.swap i j) (e • x)
      --> this : χ (e • x ∘ ⇑(Equiv.swap i j)) = χ (e • x)
      simp [P,this,pa i j a b],(((ai e).mul (s^2)).cg (fun x => by ring) (by rw [hs]; field_simp)).2⟩
    refine ⟨⟨_,o⟩,csInf_le (bdd a b c) ⟨_,⟨o.1,o.2,o.3,o.4⟩,(((bi e).mul (s^2)).cg (fun x => ?_) (by rw [hs]; ring)).2⟩⟩
    --> x : Cf
    --> ⊢ kinetic M.mass (fun x => s * P e x) x + M.potential x * (fun x => s * P e x) x ^ 2 = s ^ 2 * (fun e x => kinetic (fun x => 1) (P e) x + M.potential x * P e x ^ 2) e x
    rw [mul_add]; congr 1
    --> ⊢ kinetic M.mass (fun x => s * P e x) x = s ^ 2 * kinetic (fun x => 1) (P e) x
    · simp [kinetic,M,molecule,fderiv_const_mul ((ps e).differentiable (by simp) x),mul_sum,mul_pow,mul_div_assoc]
    --> ⊢ M.potential x * (fun x => s * P e x) x ^ 2 = s ^ 2 * (M.potential x * P e x ^ 2)
    · ring
  refine ⟨ev.exists.choose_spec.1,?_⟩
  --> ⊢ (molecule 9 5 (n3 a b c)).groundEnergy ≤ T + V + nuclearRepulsion (n3 a b c)
  rw [← b0]; /-> ⊢ (molecule 9 5 (n3 a b c)).groundEnergy ≤ B 0 / A 0 -/ exact ge_of_tendsto (((bc.tendsto 0).div (ac.tendsto 0) (by linarith)).mono_left nhdsWithin_le_nhds) (ev.mono fun _ h => h.2)
lemma prI {ι : Type} [Fintype ι] {f : ι → Space → ℝ} {v : ι → ℝ} (h : ∀ i, HI volume (f i) (v i)) : HI volume (fun x : ι → Space => ∏ i, f i (x i)) (∏ i, v i) := …  -- left out, as it's much like another proof
lemma pr1 {n} {f : Fin n → Space → ℝ} {v : Fin n → ℝ} (h : ∀ i, HI volume (f i) (v i)) (i) {g : Space → ℝ} {w} (a : HI volume g w) : HI volume (fun x : Fin n → Space => g (x i)*∏ k ∈ univ.erase i, f k (x k)) (w*∏ k ∈ univ.erase i, v k) := by
  refine (prI (f := fun k x => if k=i then g x else f k x) (v := fun k => if k=i then w else v k) fun k => by split_ifs; exacts [a,h k]).cg (fun x => ?_) ?_ <;> simp [prod_ite,filter_eq',filter_ne']
lemma pr2 {f : Fin 9 → Space → ℝ} {v : Fin 9 → ℝ} (h : ∀ i, HI volume (f i) (v i)) {i j} (n : j ≠ i) {g : Space × Space → ℝ} {w} (a : HI volume g w) : HI volume (fun x : Cf => g (x i,x j)*∏ k ∈ (univ.erase i).erase j, f k (x k)) (w*∏ k ∈ (univ.erase i).erase j, v k) := by
  obtain ⟨j,rfl⟩ := Fin.exists_succAbove_eq n
  --> j : Fin 8;  n : i.succAbove j ≠ i
  --> ⊢ HI volume (fun x => g (x i, x (i.succAbove j)) * ∏ k ∈ (univ.erase i).erase (i.succAbove j), f k (x k)) (w * ∏ k ∈ (univ.erase i).erase (i.succAbove j), v k)
  let e (k : Fin 7) := i.succAbove (j.succAbove k)
  have s : ∀ (i : Fin 9) (j : Fin 8), (univ.erase i).erase (i.succAbove j) = univ.image fun k => i.succAbove (j.succAbove k) := by decide +kernel
  have p (v : Fin 9 → ℝ) : ∏ k ∈ (univ.erase i).erase (i.succAbove j), v k = ∏ k, v (e k) := by rw [s,prod_image (by simp [Set.InjOn])]
  simp only [p]
  --> ⊢ HI volume (fun x => g (x i, x (i.succAbove j)) * ∏ k, f (e k) (x (e k))) (w * ∏ k, v (e k))
  have b := prI fun k => h (e k)
  --> b : HI volume (fun x => ∏ i, f (e i) (x i)) (∏ i, v (e i))
  let E : Cf ≃ᵐ (Space × Space) × (Fin 7 → Space) := (MeasurableEquiv.piFinSuccAbove (fun _ => Space) i).trans (((MeasurableEquiv.refl Space).prodCongr (MeasurableEquiv.piFinSuccAbove (fun _ => Space) j)).trans MeasurableEquiv.prodAssoc.symm)
  have m : MeasurePreserving E volume (volume.prod volume) := (((measurePreserving_prodAssoc (volume : Measure Space) (volume : Measure Space) (volume : Measure (Fin 7 → Space))).symm _).comp ((MeasurePreserving.id (volume : Measure Space)).prod (volume_preserving_piFinSuccAbove (fun _ => Space) j))).comp (volume_preserving_piFinSuccAbove (fun _ => Space) i)
  have q := (m.integrable_comp_emb E.measurableEmbedding).2 (a.1.mul_prod b.1)
  --> q : Integrable ((fun z => g z.1 * ∏ i, f (e i) (z.2 i)) ∘ ⇑E) volume
  refine ⟨q,?_⟩
  --> ⊢ ∫ (x : Cf), (fun x => g (x i, x (i.succAbove j)) * ∏ k, f (e k) (x (e k))) x = w * ∏ k, v (e k)
  rw [← a.2,← b.2,← integral_prod_mul,← m.integral_comp']; /-> ⊢ … = ∫ (x : Cf), g (E x).1 * ∏ i, f (e i) ((E x).2 i) -/ rfl
abbrev Pm := Equiv.Perm (Fin 9)
def HH : Subgroup Pm where
  carrier := {σ | ∀ i, (σ i).1/5 = i.1/5}
  mul_mem' a b i := (a _).trans (b i)
  one_mem' _ := rfl
  inv_mem' {σ} a i := by simpa using (a (σ⁻¹ i)).symm
instance : Fintype HH := Fintype.ofFinite _
def sg (σ : HH) : ℝ := ((Equiv.Perm.sign σ.1 : ℤˣ) : ℤ)
lemma sg_mul (a b) : sg (a*b) = sg a*sg b := by simp [sg]
lemma sg_one : sg 1 = 1 := by simp [sg]
lemma sg_sq (a) : sg a*sg a = 1 := by rw [← sg_mul]; simp [sg]
lemma sw_mem {i j : Fin 9} (h : i.1/5=j.1/5) : Equiv.swap i j ∈ HH := fun k => by
  --> ⊢ ↑((Equiv.swap i j) k) / 5 = ↑k / 5
  rw [Equiv.swap_apply_def]; /-> ⊢ ↑(if k = i then j else if k = j then i else k) / 5 = ↑k / 5 -/ split_ifs <;> simp [*]
abbrev Ix := Fin 9 → ℕ
def ix (d : ℕ) (σ : HH) : Ix := fun i => oo d (σ.1 i)
def S2 (w : ℕ) (M : Ix → Ix → ℝ) := ∑ d ∈ range nd, ∑ e ∈ range nd, ∑ σ, ∑ τ, yd w d*yd w e*(sg σ*sg τ)*M (ix d σ) (ix e τ)
def S1 (w : ℕ) (f : Ix → ℝ) := ∑ d ∈ range nd, ∑ σ, yd w d*sg σ*f (ix d σ)
lemma S1_sq (w f) (c : ℝ) : c*S1 w f^2 = S2 w fun p q => c*(f p*f q) := by
  simp only [S1,S2,sq,sum_mul_sum]; simp only [mul_sum]; sc; /-> a✝³ : x✝³ ∈ range nd;  a✝² : x✝² ∈ range nd;  x✝¹ : ↥HH;  a✝¹ : x✝¹ ∈ univ;  x✝ : ↥HH;  a✝ : x✝ ∈ univ  ⊢ c * (yd w x✝³ * sg x✝¹ * f (ix x✝³ x✝¹) * (yd w x✝² * sg x✝ * f (ix x✝² x✝))) = yd w x✝³ * yd w x✝² * (sg x✝¹ * sg x✝) * (c * (f (ix x✝³ x✝¹) * f (ix x✝² x✝))) -/ ring
lemma S2_sum {n} (w) (M : Fin n → Ix → Ix → ℝ) : ∑ i, S2 w (M i) = S2 w fun p q => ∑ i, M i p q := by
  simp only [S2,mul_sum]; /-> ⊢ ∑ i, ∑ d ∈ range nd, ∑ e ∈ range nd, ∑ σ, ∑ τ, yd w d * yd w e * (sg σ * sg τ) * M i (ix d σ) (ix e τ) = ∑ x ∈ range nd, ∑ x_1 ∈ range nd, ∑ x_2, ∑ x_3, ∑ i, yd w x * yd w x_1 * (sg x_2 * sg x_3) * M i (ix x x_2) (ix x_1 x_3) -/ iterate 4 (rw [sum_comm]; try sc)
lemma S2_I (w) {f : Ix → Ix → Cf → ℝ} {M} (h : ∀ p q, HI volume (f p q) (M p q)) : HI volume (fun x => S2 w fun p q => f p q x) (S2 w M) :=
  HI.sum _ fun _ _ => HI.sum _ fun _ _ => HI.sum _ fun _ _ => HI.sum _ fun _ _ => (h _ _).mul _
def cH : ℝ := Fintype.card HH
lemma cH_pos : 0 < cH := Nat.cast_pos.2 Fintype.card_pos
lemma S2_inv (w) {M : Ix → Ix → ℝ} (h : ∀ (σ : Pm) p q, M (p ∘ σ) (q ∘ σ) = M p q) : S2 w M = cH*∑ d ∈ range nd, ∑ e ∈ range nd, yd w d*yd w e*∑ τ, sg τ*M (fun i => oo d i) (ix e τ) := by
  simp only [S2,mul_sum (range nd)]; refine sum_congr rfl fun d _ => sum_congr rfl fun e _ => ?_
  --> d : ℕ;  x✝¹ : d ∈ range nd;  e : ℕ;  x✝ : e ∈ range nd
  --> ⊢ ∑ σ, ∑ τ, yd w d * yd w e * (sg σ * sg τ) * M (ix d σ) (ix e τ) = cH * (yd w d * yd w e * …)
  rw [cH,← nsmul_eq_mul,← card_univ,← sum_const]; refine sum_congr rfl fun σ _ => ?_
  --> σ : ↥HH;  x✝ : σ ∈ univ  ⊢ … = yd w d * yd w e * …
  rw [← Equiv.sum_comp (Equiv.mulRight σ),mul_sum]; refine sum_congr rfl fun τ _ => ?_
  --> τ : ↥HH;  x✝ : τ ∈ univ
  --> ⊢ yd w d * yd w e * (sg σ * sg ((Equiv.mulRight σ) τ)) * M (ix d σ) (ix e ((Equiv.mulRight σ) τ)) = yd w d * yd w e * (sg τ * M (fun i => oo d ↑i) (ix e τ))
  have : M (ix d σ) (ix e (τ*σ)) = _ := h σ (fun i => oo d i) (ix e τ)
  --> this : M (ix d σ) (ix e (τ * σ)) = M (fun i => oo d ↑i) (ix e τ)
  simp only [Equiv.coe_mulRight,this,sg_mul]; rw [mul_left_comm (sg σ),sg_sq]; /-> ⊢ yd w d * yd w e * (sg τ * 1) * M (fun i => oo d ↑i) (ix e τ) = … -/ ring
lemma same_eq (d e) (i j : Fin 9) : same d e i j = 1 ↔ ∀ k : Fin 9, k ≠ j → k ≠ i → oo d k = oo e k := by
  rw [same,Ne.ite_eq_left_iff one_ne_zero,Fin.forall_iff]; simp only [Ne,Fin.ext_iff,Finset.sum_eq_zero_iff,Finset.mem_range]; /-> ⊢ (∀ i_1 < 9, (if i_1 = ↑i ∨ i_1 = ↑j ∨ oo d i_1 = oo e i_1 then 0 else 1) = 0) ↔ ∀ i_1 < 9, ¬i_1 = ↑j → ¬i_1 = ↑i → oo d i_1 = oo e i_1 -/ grind
lemma slater (H : Facts) {d e} (hd : d < nd) (he : e < nd) (i j : Fin 9) (f : ℕ → ℕ → ℝ) : ∑ τ, sg τ*(f (ix e τ i) (ix e τ j)*∏ k ∈ (univ.erase i).erase j, if oo d k = ix e τ k then 1 else 0) = if same d e i j = 1 then f (oo e i) (oo e j)-(if i ≠ j ∧ i.1/5=j.1/5 then f (oo e j) (oo e i) else 0) else 0 := by
  classical
  have key (τ : HH) : (∀ k ∈ (univ.erase i).erase j, oo d k = ix e τ k) ↔ same d e i j = 1 ∧ (τ = 1 ∨ τ.1 = Equiv.swap i j) := by
    simp only [same_eq,mem_erase,mem_univ,and_true,and_imp,ix]
    --> ⊢ (∀ (k : Fin 9), k ≠ j → k ≠ i → oo d ↑k = oo e ↑(↑τ k)) ↔ (∀ (k : Fin 9), k ≠ j → k ≠ i → oo d ↑k = oo e ↑k) ∧ (τ = 1 ∨ ↑τ = Equiv.swap i j)
    constructor
    --> ⊢ (∀ (k : Fin 9), k ≠ j → k ≠ i → oo d ↑k = oo e ↑(↑τ k)) → (∀ (k : Fin 9), k ≠ j → k ≠ i → oo d ↑k = oo e ↑k) ∧ (τ = 1 ∨ ↑τ = Equiv.swap i j)
    · intro h
      --> h : ∀ (k : Fin 9), k ≠ j → k ≠ i → oo d ↑k = oo e ↑(↑τ k)
      have a (k) (x : k ≠ j) (y : k ≠ i) : τ.1 k = k := by
        have a := ((fact% H 16).1 d hd k k.2).2
        --> a : grp (oo d ↑k) = ↑k % 5
        rw [h k x y,((fact% H 16).1 e he _ (τ.1 k).2).2] at a
        --> a : ↑(↑τ k) % 5 = ↑k % 5
        have := τ.2 k; /-> this : ↑(↑τ k) / 5 = ↑k / 5 -/ omega
      refine ⟨fun k x y => by rw [h k x y,a k x y],?_⟩
      --> ⊢ τ = 1 ∨ ↑τ = Equiv.swap i j
      have inj := τ.1.injective
      --> inj : Injective ⇑↑τ
      have b : τ.1 i = i ∨ τ.1 i = j := by by_contra! c; /-> c : ↑τ i ≠ i ∧ ↑τ i ≠ j  ⊢ False -/ exact c.1 (inj (a _ c.2 c.1))
      have c : τ.1 j = i ∨ τ.1 j = j := by by_contra! c; /-> c : ↑τ j ≠ i ∧ ↑τ j ≠ j  ⊢ False -/ exact c.2 (inj (a _ c.2 c.1))
      have l := @inj i j
      --> l : ↑τ i = ↑τ j → i = j
      clear h H inj
      rcases b with b|b
      --> b : ↑τ i = i
      · left; refine Subtype.ext (Equiv.ext fun k => ?_); change _ = k; have := a k; /-> k : Fin 9;  this : k ≠ j → k ≠ i → ↑τ k = k  ⊢ ↑τ k = k -/ grind
      --> b : ↑τ i = j
      · right; refine Equiv.ext fun k => ?_; have := a k; rw [Equiv.swap_apply_def]; /-> k : Fin 9;  this : k ≠ j → k ≠ i → ↑τ k = k  ⊢ ↑τ k = if k = i then j else if k = j then i else k -/ grind
    --> ⊢ … → ∀ (k : Fin 9), k ≠ j → k ≠ i → oo d ↑k = oo e ↑(↑τ k)
    · rintro ⟨h,a|a⟩ k x y <;> simp [a,h k x y,Equiv.swap_apply_of_ne_of_ne y x]
  simp only [prod_boole,key]
  --> ⊢ ∑ x, sg x * (f (ix e x i) (ix e x j) * if same d e ↑i ↑j = 1 ∧ (x = 1 ∨ ↑x = Equiv.swap i j) then 1 else 0) = …
  by_cases s : same d e i j = 1
  swap; /-> s : ¬same d e ↑i ↑j = 1 -/ simp [s]
  --> s : same d e ↑i ↑j = 1
  simp only [s,true_and,if_true]
  --> ⊢ ∑ x, sg x * (f (ix e x i) (ix e x j) * if x = 1 ∨ ↑x = Equiv.swap i j then 1 else 0) = …
  by_cases h : i ≠ j ∧ i.1/5=j.1/5
  --> h : i ≠ j ∧ ↑i / 5 = ↑j / 5
  · rw [if_pos h,Fintype.sum_eq_add (1:HH) ⟨_,sw_mem h.2⟩ (fun x => h.1 (Equiv.swap_eq_one_iff.1 (congrArg Subtype.val x).symm))]
    --> ⊢ sg 1 * (f (ix e 1 i) (ix e 1 j) * if 1 = 1 ∨ ↑1 = Equiv.swap i j then 1 else 0) + sg ⟨Equiv.swap i j, ⋯⟩ * (f (ix e ⟨Equiv.swap i j, ⋯⟩ i) (ix e ⟨Equiv.swap i j, ⋯⟩ j) * if ⟨Equiv.swap i j, ⋯⟩ = 1 ∨ ↑⟨Equiv.swap i j, ⋯⟩ = Equiv.swap i j then 1 else 0) = f (oo e ↑i) (oo e ↑j) - f (oo e ↑j) (oo e ↑i)
    · simp [sg,ix,h.1,sub_eq_add_neg]
    --> ⊢ ∀ (x : ↥HH), x ≠ 1 ∧ x ≠ ⟨Equiv.swap i j, ⋯⟩ → … = 0
    · intro τ x; rw [if_neg (not_or.2 ⟨x.1,fun y => x.2 (Subtype.ext y)⟩)]; /-> τ : ↥HH;  x : τ ≠ 1 ∧ τ ≠ ⟨Equiv.swap i j, ⋯⟩  ⊢ sg τ * (f (ix e τ i) (ix e τ j) * 0) = 0 -/ simp
  --> h : ¬(i ≠ j ∧ ↑i / 5 = ↑j / 5)
  · rw [if_neg h,Fintype.sum_eq_single (1:HH)]
    --> ⊢ sg 1 * (f (ix e 1 i) (ix e 1 j) * if 1 = 1 ∨ ↑1 = Equiv.swap i j then 1 else 0) = f (oo e ↑i) (oo e ↑j) - 0
    · simp [sg_one,ix]
    --> ⊢ ∀ (x : ↥HH), x ≠ 1 → sg x * (f (ix e x i) (ix e x j) * if x = 1 ∨ ↑x = Equiv.swap i j then 1 else 0) = 0
    · intro τ x; rw [if_neg (not_or.2 ⟨x,fun y => h ⟨fun z => x (Subtype.ext (y.trans (Equiv.swap_eq_one_iff.2 z))),by simpa [y] using τ.2 j⟩⟩)]; /-> τ : ↥HH;  x : τ ≠ 1  ⊢ sg τ * (f (ix e τ i) (ix e τ j) * 0) = 0 -/ simp
lemma slater1 (H : Facts) {d e} (hd : d < nd) (he : e < nd) (i : Fin 9) (f : ℕ → ℝ) : ∑ τ, sg τ*(f (ix e τ i)*∏ k ∈ univ.erase i, if oo d k = ix e τ k then 1 else 0) = if d = e then f (oo e i) else 0 := by
  have s : same d e i i = 1 ↔ d = e := ⟨fun h => by have := (fact% H 16).2 d hd e he i i.2; omega,fun h => by simp [same,h]⟩
  simpa only [erase_idem,s,ne_eq,not_true,false_and,if_false,sub_zero] using slater H hd he i i fun a _ => f a
end Numerics

end

end
section
open MeasureTheory Real Finset Filter Topology Function
noncomputable section
namespace Numerics
def yg (w i : ℕ) := gs (ya w i) (pt (yp w i))
def ob (w a : ℕ) := lc nb (yC w a) (yg w)
def Ps (w : ℕ) (x : Cf) := S1 w fun p => ∏ i, ob w (p i) (x i)
def O1 (w : ℕ) (B : BF) (p q : Ix) := ∑ i, B (ob w (p i)) (ob w (q i))*∏ k ∈ univ.erase i, ip (ob w (p k)) (ob w (q k))
def tr (w : ℕ) (B : BF) := ∑ i ∈ range nb, ∑ j ∈ range nb, yP w i j*B (yg w i) (yg w j)
def E0 (w i j k l : ℕ) := yK w i j*yK w k l*ye (ya w i+ya w j) (ya w k+ya w l) (ds (yM w k l 0-yM w i j 0) (yM w k l 1-yM w i j 1) (yM w k l 2-yM w i j 2))
def fo (w a b : ℕ) (f : ℕ → ℕ → ℝ) := ∑ i ∈ range nb, ∑ j ∈ range (i+1), (yC w a i*yC w b j+yC w b i*yC w a j)*hf i j*f i j
def E4 (w a b c d : ℕ) := fo w a b fun i j => fo w c d (E0 w i j)
lemma boys_eq (x) : boys 0 x = F0 x := by simp [boys,F0]
lemma tri (n) (a b : ℕ → ℝ) : (∑ i ∈ range n, a i)*∑ i ∈ range n, b i = ∑ i ∈ range n, ∑ j ∈ range (i+1), hf i j*(a i*b j+b i*a j) := by
  induction n with
  --> ⊢ (∑ i ∈ range 0, a i) * ∑ i ∈ range 0, b i = ∑ i ∈ range 0, …
  | zero => simp
  | succ n ih =>
    --> ih : (∑ i ∈ range n, a i) * ∑ i ∈ range n, b i = ∑ i ∈ range n, ∑ j ∈ range (i + 1), hf i j * (a i * b j + b i * a j)
    --> ⊢ (∑ i ∈ range (n + 1), a i) * ∑ i ∈ range (n + 1), b i = ∑ i ∈ range (n + 1), …
    rw [sum_range_succ,sum_range_succ,sum_range_succ,← ih,sum_range_succ,sum_congr rfl (f := fun j => hf n j*_) fun j h => by rw [hf,if_neg (mem_range.1 h).ne',one_mul]]
    --> ⊢ (∑ x ∈ range n, a x + a n) * (∑ x ∈ range n, b x + b n) = (∑ i ∈ range n, a i) * ∑ i ∈ range n, b i + (∑ j ∈ range n, (a n * b j + b n * a j) + hf n n * (a n * b n + b n * a n))
    simp only [hf,if_true,sum_add_distrib,← mul_sum]; /-> ⊢ … = (∑ x ∈ range n, a x) * ∑ x ∈ range n, b x + (a n * ∑ x ∈ range n, b x + b n * ∑ x ∈ range n, a x + 0.5 * (a n * b n + b n * a n)) -/ ring
lemma yW_eq (w) : yW w = ∑ i ∈ range 9, ∑ j ∈ range i, ∑ d ∈ range nd, ∑ e ∈ range nd, yd w d*yd w e*if same d e i j = 1 then E4 w (oo d i) (oo e i) (oo d j) (oo e j)-(if i/5=j/5 then E4 w (oo d i) (oo e j) (oo d j) (oo e i) else 0) else 0 := by
  have s (a b) (f g : ℕ → ℕ → ℝ) (h : ∀ i j, j ≤ i → g i j = hf i j*f i j) : ∑ i ∈ range nb, (yC w a i*∑ j ∈ range (i+1), yC w b j*g i j+yC w b i*∑ j ∈ range (i+1), yC w a j*g i j) = fo w a b f := by
    simp only [fo,mul_sum,← sum_add_distrib]; sc; rw [h _ _ (mem_range_succ_iff.1 ‹_›)]; /-> a✝¹ : x✝¹ ∈ range nb;  a✝ : x✝ ∈ range (x✝¹ + 1)  ⊢ yC w a x✝¹ * (yC w b x✝ * (hf x✝¹ x✝ * f x✝¹ x✝)) + yC w b x✝¹ * (yC w a x✝ * (hf x✝¹ x✝ * f x✝¹ x✝)) = (yC w a x✝¹ * yC w b x✝ + yC w b x✝¹ * yC w a x✝) * hf x✝¹ x✝ * f x✝¹ x✝ -/ ring
  unfold yW; extract_lets t0 t1 t2 t3 t4
  --> t0 t1 t2 t3 t4 : ℕ → ℕ → ℕ → ℕ → ℝ
  --> ⊢ (∑ i ∈ range 9, ∑ j ∈ range i, ∑ d ∈ range nd, ∑ e ∈ range nd, yd w d * yd w e * if same d e i j = 1 then t4 (oo d i) (oo e i) (oo d j) (oo e j) - if i / 5 = j / 5 then t4 (oo d i) (oo e j) (oo d j) (oo e i) else 0 else 0) = …
  have this (a b c d) : t4 a b c d = E4 w a b c d := s a b _ (t2 c d) fun i j h => by
    --> a b c d i j : ℕ;  h : j ≤ i  ⊢ t2 c d i j = hf i j * fo w c d (E0 w i j)
    simp only [t2,t1,if_pos h]; congr 1
    --> ⊢ ∑ x ∈ range nb, (yC w c x * ∑ l ∈ range (x + 1), yC w d l * t0 i j x l + yC w d x * ∑ l ∈ range (x + 1), yC w c l * t0 i j x l) = fo w c d (E0 w i j)
    exact s c d _ (t0 i j) fun k l m => if_pos ⟨h,m⟩
  simp only [this]
def zz (z : ℝ) : Space := !₂[0,0,z]
lemma F0_anti {x y} (h : x ≤ y) : F0 y ≤ F0 x := intervalIntegral.integral_mono zero_le_one (Continuous.intervalIntegrable (by fun_prop) _ _) (Continuous.intervalIntegrable (by fun_prop) _ _) fun t => by dsimp only; gcongr
lemma att_le (c x y) {p z h Z} (hp : 0 ≤ p) (l : |Z-z| ≤ h) : att c p x y z h ≤ c*F0 (p*ds x y Z) := by
  have a := abs_le.1 ((abs_abs_sub_abs_le_abs_sub Z z).trans l)
  --> a : -h ≤ |Z| - |z| ∧ |Z| - |z| ≤ h
  simp only [att,boys_eq,ds,← sq,← sq_abs Z]
  --> ⊢ min (c * F0 (p * (x ^ 2 + y ^ 2 + (|z| + h) ^ 2))) (c * F0 (p * (x ^ 2 + y ^ 2 + max (|z| - h) 0 ^ 2))) ≤ c * F0 (p * (x ^ 2 + y ^ 2 + |Z| ^ 2))
  rcases le_total 0 c with s|s
  --> s : 0 ≤ c
  · exact min_le_of_left_le (mul_le_mul_of_nonneg_left (F0_anti (by gcongr; linarith)) s)
  --> s : c ≤ 0
  · exact min_le_of_right_le (mul_le_mul_of_nonpos_left (F0_anti (by gcongr; exact max_le (by linarith) (abs_nonneg _))) s)
section
variable (H : Facts) {w : ℕ} (hw : w < nv)
include H hw
lemma yap {i} (h : i < nb) : 0 < ya w i := ((fact% H 17) w hw).1 i h
lemma orth {a b} (ha : a < nr) (hb : b < nr) : ip (ob w a) (ob w b) = if a=b then 1 else 0 := by
  let v k a := lc nr (GS k w a) fun b => lc nb (yc w b) (yg w)
  have e (k a b) : ip (v k a) (v k b) = ∑ i ∈ range nr, GS k w a i*∑ j ∈ range nr, GS k w b j*oS w i j := lcb fun _ _ _ _ => lcb fun i a j b => by
    --> ha : a✝¹ < nr;  hb : b✝¹ < nr;  k : ℕ;  x✝² : x✝³ < nr;  x✝ : x✝¹ < nr;  i : ℕ;  a : i < nb;  j : ℕ
    --> b : j < nb  ⊢ (ip (yg w i)) (yg w j) = yS w i j
    rw [yg,yg,ip_gs (yap H hw a) (yap H hw b),ov_pt]; /-> ⊢ ovl (ya w i) (ya w j) (ds (yp w j 0 - yp w i 0) (yp w j 1 - yp w i 1) (yp w j 2 - yp w i 2)) = yS w i j -/ rfl
  have n (k a) : ip (v k a) (v k a) = GN k w a := e _ _ _
  have p := ((fact% H 17) w hw).2.1
  --> p : ∀ k < nr + 1, ∀ a < nr, 0 < GN k w a
  have s (k a) : v (k+1) a = if a < k+1 then v k a else v k a-(ip (v k a) (v k k)/ip (v k k) (v k k)) • v k k := by
    have this (c) : GS (k+1) w a c = if a < k+1 then GS k w a c else GS k w a c-ip (v k a) (v k k)/ip (v k k) (v k k)*GS k w k c := by
      rw [GS,if_neg (by omega),e,e]; rfl
    generalize ip (v k a) (v k k)/ip (v k k) (v k k) = t at this
    --> t : ℝ
    --> this : ∀ (c : ℕ), GS (k + 1) w a c = if a < k + 1 then GS k w a c else GS k w a c - t * GS k w k c
    --> ⊢ v (k + 1) a = if a < k + 1 then v k a else v k a - t • v k k
    simp only [v,lc,this]; split_ifs
    --> h✝ : a < k + 1
    --> ⊢ ∑ x ∈ range nr, GS k w a x • ∑ i ∈ range nb, yc w x i • yg w i = ∑ x ∈ range nr, GS k w a x • ∑ i ∈ range nb, yc w x i • yg w i
    · rfl
    --> h✝ : ¬a < k + 1
    --> ⊢ ∑ x ∈ range nr, (GS k w a x - t * GS k w k x) • ∑ i ∈ range nb, yc w x i • yg w i = ∑ i ∈ range nr, GS k w a i • ∑ i_1 ∈ range nb, yc w i i_1 • yg w i_1 - t • ∑ i ∈ range nr, GS k w k i • ∑ i_1 ∈ range nb, yc w i i_1 • yg w i_1
    · rw [smul_sum (s := range nr)]; /-> ⊢ … = … - ∑ x ∈ range nr, t • GS k w k x • ∑ i ∈ range nb, yc w x i • yg w i -/ simp only [sub_smul,mul_smul,sum_sub_distrib]
  have o (k) : k ≤ nr → ∀ a b, b < k → b < a → ip (v k a) (v k b) = 0 := by
    induction k with
    --> ⊢ 0 ≤ nr → ∀ (a b : ℕ), b < 0 → b < a → (ip (v 0 a)) (v 0 b) = 0
    | zero => simp
    | succ k ih =>
      --> ih : k ≤ nr → ∀ (a b : ℕ), b < k → b < a → (ip (v k a)) (v k b) = 0
      --> ⊢ k + 1 ≤ nr → ∀ (a b : ℕ), b < k + 1 → b < a → (ip (v (k + 1) a)) (v (k + 1) b) = 0
      intro h a b x y
      --> ha : a✝ < nr;  hb : b✝ < nr;  h : k + 1 ≤ nr;  x : b < k + 1;  y : b < a
      have ih := ih (by omega)
      --> ih : ∀ (a b : ℕ), b < k → b < a → (ip (v k a)) (v k b) = 0
      rw [s k b,if_pos x,s]; split_ifs with z
      --> z : a < k + 1  ⊢ (ip (v k a)) (v k b) = 0
      · exact ih a b (by omega) y
      --> z : ¬a < k + 1  ⊢ (ip (v k a - ((ip (v k a)) (v k k) / (ip (v k k)) (v k k)) • v k k)) (v k b) = 0
      by_cases c : b < k
      --> c : b < k
      · simp [ih a b c y,ih k b c c]
      --> c : ¬b < k
      obtain rfl : b = k := by omega
      --> ⊢ (ip (v b a - ((ip (v b a)) (v b b) / (ip (v b b)) (v b b)) • v b b)) (v b b) = 0
      simp [n,(p b (by omega) b h).ne']
  have f (a) : ob w a = (1/√(GN nr w a)) • v nr a := by
    simp only [ob,v,lc,yC,mul_smul,sum_smul,smul_sum]; /-> ⊢ ∑ i ∈ range nb, ∑ x ∈ range nr, (1 / √(GN nr w a)) • GS nr w a x • yc w x i • yg w i = ∑ x ∈ range nr, ∑ x_1 ∈ range nb, (1 / √(GN nr w a)) • GS nr w a x • yc w x x_1 • yg w x_1 -/ exact sum_comm
  simp only [f,map_smul,LinearMap.smul_apply,smul_eq_mul]
  --> ⊢ 1 / √(GN nr w b) * (1 / √(GN nr w a) * (ip (v nr a)) (v nr b)) = if a = b then 1 else 0
  rcases lt_trichotomy a b with h|rfl|h
  --> h : a < b
  · rw [ip_symm,o nr le_rfl b a ha h]; /-> ⊢ 1 / √(GN nr w b) * (1 / √(GN nr w a) * 0) = if a = b then 1 else 0 -/ simp [h.ne]
  --> hb : a < nr
  --> ⊢ 1 / √(GN nr w a) * (1 / √(GN nr w a) * (ip (v nr a)) (v nr a)) = if a = a then 1 else 0
  · have := p nr (by omega) a ha
    --> this : 0 < GN nr w a
    rw [n,if_pos rfl]; field_simp; /-> ⊢ GN nr w a = √(GN nr w a) ^ 2 -/ rw [sq_sqrt this.le]
  --> h : b < a
  · simp [o nr le_rfl a b hb h,h.ne']
lemma orth' {d e} (a : d ∈ range nd) (b : e ∈ range nd) (τ) (k : Fin 9) : ip (ob w (oo d k)) (ob w (ix e τ k)) = if oo d k = ix e τ k then 1 else 0 :=
  orth H hw ((fact% H 16).1 d (mem_range.1 a) k k.2).1 ((fact% H 16).1 e (mem_range.1 b) _ (τ.1 k).2).1
lemma O1_eq (B) : S2 w (O1 w B) = cH*∑ i ∈ range 9, ∑ d ∈ range nd, yd w d*yd w d*B (ob w (oo d i)) (ob w (oo d i)) := by
  rw [S2_inv w (M := O1 w B) fun σ p q => Fintype.sum_equiv σ _ _ fun i => congrArg₂ _ rfl (prod_equiv σ (by simp) (by simp)),sum_comm (s := range 9)]
  --> ⊢ cH * ∑ d ∈ range nd, ∑ e ∈ range nd, yd w d * yd w e * ∑ τ, sg τ * O1 w B (fun i => oo d ↑i) (ix e τ) = cH * ∑ y ∈ range nd, ∑ x ∈ range 9, yd w y * yd w y * (B (ob w (oo y x))) (ob w (oo y x))
  refine congrArg _ (sum_congr rfl fun d a => ?_)
  --> d : ℕ;  a : d ∈ range nd  ⊢ … = ∑ x ∈ range 9, yd w d * yd w d * (B (ob w (oo d x))) (ob w (oo d x))
  rw [scg (b := fun e => if d=e then ∑ i : Fin 9, B (ob w (oo d i)) (ob w (oo e i)) else 0)]
  --> ⊢ (∑ i ∈ range nd, yd w d * yd w i * if d = i then ∑ i_1, (B (ob w (oo d ↑i_1))) (ob w (oo i ↑i_1)) else 0) = …
  · rw [Finset.sum_range (n := 9)]; /-> ⊢ … = ∑ i, yd w d * yd w d * (B (ob w (oo d ↑i))) (ob w (oo d ↑i)) -/ simp only [mul_ite,mul_zero,sum_ite_eq,if_pos a,mul_sum]
  --> ⊢ ∀ i < nd, ∑ τ, sg τ * O1 w B (fun i => oo d ↑i) (ix i τ) = if d = i then ∑ i_1, (B (ob w (oo d ↑i_1))) (ob w (oo i ↑i_1)) else 0
  intro e b
  --> e : ℕ;  b : e < nd
  --> ⊢ ∑ τ, sg τ * O1 w B (fun i => oo d ↑i) (ix e τ) = if d = e then ∑ i, (B (ob w (oo d ↑i))) (ob w (oo e ↑i)) else 0
  simp only [O1,orth' H hw a (mem_range.2 b),mul_sum]
  --> ⊢ ∑ x, ∑ i, sg x * ((B (ob w (oo d ↑i))) (ob w (ix e x i)) * ∏ x_1 ∈ univ.erase i, if oo d ↑x_1 = ix e x x_1 then 1 else 0) = …
  rw [sum_comm,sum_congr rfl fun i _ => slater1 H (mem_range.1 a) b i fun c => B (ob w (oo d i)) (ob w c)]; /-> ⊢ (∑ i, if d = e then … else 0) = if d = e then ∑ i, (B (ob w (oo d ↑i))) (ob w (oo e ↑i)) else 0 -/ simp
lemma O1_tr (B) : S2 w (O1 w B) = cH*tr w B := by
  rw [O1_eq H hw]; refine congrArg _ ?_
  --> ⊢ ∑ i ∈ range 9, ∑ d ∈ range nd, yd w d * yd w d * (B (ob w (oo d i))) (ob w (oo d i)) = tr w B
  simp only [tr,yP,sum_mul,sum_comm (s := range nb) (t := range 9),sum_comm (s := range nb) (t := range nd)]; sc
  --> a✝¹ : x✝¹ ∈ range 9;  a✝ : x✝ ∈ range nd
  --> ⊢ yd w x✝ * yd w x✝ * (B (ob w (oo x✝ x✝¹))) (ob w (oo x✝ x✝¹)) = ∑ x ∈ range nb, ∑ x_1 ∈ range nb, yd w x✝ * yd w x✝ * (yC w (oo x✝ x✝¹) x * yC w (oo x✝ x✝¹) x_1) * (B (yg w x)) (yg w x_1)
  rw [ob,lcl]; simp only [lcr,mul_sum]; sc; /-> a✝³ : x✝³ ∈ range 9;  a✝² : x✝² ∈ range nd;  a✝¹ : x✝¹ ∈ range nb;  a✝ : x✝ ∈ range nb  ⊢ yd w x✝² * yd w x✝² * (yC w (oo x✝² x✝³) x✝¹ * (yC w (oo x✝² x✝³) x✝ * (B (yg w x✝¹)) (yg w x✝))) = yd w x✝² * yd w x✝² * (yC w (oo x✝² x✝³) x✝¹ * yC w (oo x✝² x✝³) x✝) * (B (yg w x✝¹)) (yg w x✝) -/ ring
omit H hw in
lemma O1_I {V : Space → ℝ} {B : BF} (h : ∀ u v : Sw, HI volume (fun x => V x*u x*v x) (B u v)) : HI volume (fun x : Cf => (∑ i, V (x i))*Ps w x^2) (S2 w (O1 w B)) := by
  simp only [Ps,S1_sq]
  --> ⊢ HI volume (fun x => S2 w fun p q => (∑ i, V (x i)) * ((∏ i, (ob w (p i)) (x i)) * ∏ i, (ob w (q i)) (x i))) (S2 w (O1 w B))
  refine S2_I w fun p q => (HI.sum univ fun i _ => pr1 (fun k => ip_I (ob w (p k)) (ob w (q k))) i (h (ob w (p i)) (ob w (q i)))).cg (fun x => ?_) rfl
  --> p q : Ix;  x : Fin 9 → Space
  --> ⊢ … = ∑ i, V (x i) * (ob w (p i)) (x i) * (ob w (q i)) (x i) * ∏ k ∈ univ.erase i, (ob w (p k)) (x k) * (ob w (q k)) (x k)
  rw [sum_mul,← prod_mul_distrib]; refine sum_congr rfl fun i h => ?_
  --> i : Fin 9;  h : i ∈ univ  ⊢ V (x i) * ∏ x_1, (ob w (p x_1)) (x x_1) * (ob w (q x_1)) (x x_1) = …
  rw [← mul_prod_erase _ _ h]; /-> ⊢ V (x i) * ((ob w (p i)) (x i) * (ob w (q i)) (x i) * ∏ x_1 ∈ univ.erase i, …) = … -/ ring
lemma N_I : HI volume (fun x => Ps w x^2) (cH*yN w) := by
  refine ((O1_I (w := w) (V := fun _ => 1) (B := ip) (by simpa using ip_I)).mul (1/9)).cg (by simp) ?_
  --> ⊢ cH * yN w = 1 / 9 * S2 w (O1 w ip)
  rw [O1_eq H hw,sum_congr (s₁ := range 9) rfl (g := fun _ => yN w)]
  --> ⊢ cH * yN w = 1 / 9 * (cH * ∑ x ∈ range 9, yN w)
  · simp; /-> ⊢ cH * yN w = 9⁻¹ * (cH * (9 * yN w)) -/ ring
  --> ⊢ ∀ x ∈ range 9, ∑ d ∈ range nd, yd w d * yd w d * (ip (ob w (oo d x))) (ob w (oo d x)) = yN w
  refine fun i a => sum_congr rfl fun d b => ?_
  --> i : ℕ;  a : i ∈ range 9;  d : ℕ;  b : d ∈ range nd
  --> ⊢ yd w d * yd w d * (ip (ob w (oo d i))) (ob w (oo d i)) = yd w d * yd w d
  have := ((fact% H 16).1 d (mem_range.1 b) i (mem_range.1 a)).1
  --> this : oo d i < nr
  simp [orth H hw this this]
lemma T_I : HI volume (kinetic (fun _ => 1) (Ps w)) (yT w*(cH*yN w)) := by
  have d (x i k) : fderiv ℝ (Ps w) x (Pi.single i (EuclideanSpace.single k 1)) = S1 w fun p => (∏ j ∈ univ.erase i, ob w (p j) (x j))*dd k (ob w (p i)) (x i) := by
    have a (p : Ix) := HasFDerivAt.finset_prod (u := univ) fun j _ => ((ob w (p j)).differentiableAt (x := x j)).hasFDerivAt.comp x (hasFDerivAt_apply (𝕜 := ℝ) j x)
    --> a : ∀ (p : Ix), HasFDerivAt (fun x => ∏ i, (⇑(ob w (p i)) ∘ fun f => f i) x) (∑ i, (∏ j ∈ univ.erase i, (⇑(ob w (p j)) ∘ fun f => f j) x) • fderiv ℝ (⇑(ob w (p i))) (x i) ∘SL ContinuousLinearMap.proj i) x
    have b : HasFDerivAt (Ps w) _ x := HasFDerivAt.fun_sum (u := range nd) fun d _ => HasFDerivAt.fun_sum (u := univ) fun σ _ => (a (ix d σ)).const_mul (yd w d*sg σ)
    --> b : HasFDerivAt (Ps w) (∑ i ∈ range nd, ∑ i_1, (yd w i * sg i_1) • ∑ i_2, (∏ j ∈ univ.erase i_2, (⇑(ob w (ix i i_1 j)) ∘ fun f => f j) x) • fderiv ℝ (⇑(ob w (ix i i_1 i_2))) (x i_2) ∘SL ContinuousLinearMap.proj i_2) x
    simp only [b.fderiv,S1,ContinuousLinearMap.sum_apply,ContinuousLinearMap.smul_apply,smul_eq_mul]; sc
    --> a✝¹ : x✝¹ ∈ range nd;  x✝ : ↥HH;  a✝ : x✝ ∈ univ
    --> ⊢ yd w x✝¹ * sg x✝ * ∑ x_1, (∏ j ∈ univ.erase x_1, (⇑(ob w (ix x✝¹ x✝ j)) ∘ fun f => f j) x) * (fderiv ℝ (⇑(ob w (ix x✝¹ x✝ x_1))) (x x_1) ∘SL ContinuousLinearMap.proj x_1) … = yd w x✝¹ * sg x✝ * ((∏ j ∈ univ.erase i, (ob w (ix x✝¹ x✝ j)) (x j)) * ((dd k) (ob w (ix x✝¹ x✝ i))) (x i))
    rw [Fintype.sum_eq_single i fun j h => by simp [h]]; /-> ⊢ yd w x✝¹ * sg x✝ * ((∏ j ∈ univ.erase i, …) * (fderiv ℝ (⇑(ob w (ix x✝¹ x✝ i))) (x i) ∘SL ContinuousLinearMap.proj i) …) = … -/ simp [dd_eq,ee]
  refine (S2_I w (M := O1 w kin) fun p q => HI.sum univ fun i _ => pr1 (fun k => ip_I (ob w (p k)) (ob w (q k))) i (kin_I (ob w (p i)) (ob w (q i)))).cg (fun x => ?_) ?_
  --> x : Cf
  --> ⊢ kinetic (fun x => 1) (Ps w) x = S2 w fun p q => ∑ i, (1 / 2 * ∑ k, ((dd k) (ob w (p i))) (x i) * ((dd k) (ob w (q i))) (x i)) * ∏ k ∈ univ.erase i, (ob w (p k)) (x k) * (ob w (q k)) (x k)
  · simp only [kinetic,d,div_eq_inv_mul,S1_sq,S2_sum]; refine congrArg _ (funext₂ fun p q => ?_)
    --> p q : Ix
    --> ⊢ ∑ i, ∑ i_1, (2 * 1)⁻¹ * ((∏ j ∈ univ.erase i, (ob w (p j)) (x j)) * ((dd i_1) (ob w (p i))) (x i) * ((∏ j ∈ univ.erase i, (ob w (q j)) (x j)) * ((dd i_1) (ob w (q i))) (x i))) = ∑ x_1, (2⁻¹ * 1 * ∑ k, ((dd k) (ob w (p x_1))) (x x_1) * ((dd k) (ob w (q x_1))) (x x_1)) * ∏ k ∈ univ.erase x_1, …
    simp only [mul_sum,sum_mul,prod_mul_distrib]; sc; /-> x✝¹ : Fin 9;  a✝¹ : x✝¹ ∈ univ;  x✝ : Fin 3;  a✝ : x✝ ∈ univ  ⊢ (2 * 1)⁻¹ * ((∏ j ∈ univ.erase x✝¹, (ob w (p j)) (x j)) * ((dd x✝) (ob w (p x✝¹))) (x x✝¹) * ((∏ j ∈ univ.erase x✝¹, (ob w (q j)) (x j)) * ((dd x✝) (ob w (q x✝¹))) (x x✝¹))) = 2⁻¹ * 1 * (((dd x✝) (ob w (p x✝¹))) (x x✝¹) * ((dd x✝) (ob w (q x✝¹))) (x x✝¹)) * ((∏ j ∈ univ.erase x✝¹, (ob w (p j)) (x j)) * ∏ j ∈ univ.erase x✝¹, (ob w (q j)) (x j)) -/ ring
  --> ⊢ yT w * (cH * yN w) = S2 w (O1 w kin)
  · have : tr w kin = ∑ i ∈ range nb, ∑ j ∈ range nb, yP w i j*kn (ya w i) (ya w j) (yD w i j) := sum_congr rfl fun i a => scg fun j b => by
      --> i : ℕ;  a : i ∈ range nb;  j : ℕ;  b : j < nb
      --> ⊢ (kin (yg w i)) (yg w j) = kn (ya w i) (ya w j) (yD w i j)
      rw [yg,yg,kin_gs (yap H hw (mem_range.1 a)) (yap H hw b),ov_pt,pt_d]; /-> ⊢ ya w i * ya w j / (ya w i + ya w j) * (3 - 2 * (ya w i * ya w j / (ya w i + ya w j)) * ds (yp w j 0 - yp w i 0) (yp w j 1 - yp w i 1) (yp w j 2 - yp w i 2)) * ovl (ya w i) (ya w j) (ds (yp w j 0 - yp w i 0) (yp w j 1 - yp w i 1) (yp w j 2 - yp w i 2)) = kn (ya w i) (ya w j) (yD w i j) -/ rfl
    have p := ((fact% H 17) w hw).2.2.1
    --> p : 0 < yN w
    rw [O1_tr H hw,yT,← this]; /-> ⊢ tr w kin / yN w * (cH * yN w) = cH * tr w kin -/ field_simp
lemma E4_I (a b c d) : HI volume (fun y : Space × Space => ob w a y.1*ob w b y.1*(ob w c y.2*ob w d y.2/‖y.2-y.1‖)) (E4 w a b c d) := by
  have l {i j} (a : i ∈ range nb) (b : j ∈ range (i+1)) : 0 < ya w j := yap H hw (by rw [mem_range] at a b; /-> i j : ℕ;  a : i < nb;  b : j < i + 1  ⊢ j < nb -/ omega)
  have p {i j} (a : i ∈ range nb) (b : j ∈ range (i+1)) := add_pos (yap H hw (mem_range.1 a)) (l a b)
  --> p : ∀ {i j : ℕ}, i ∈ range nb → j ∈ range (i + 1) → 0 < ya w i + ya w j
  have e (a b x) : ob w a x*ob w b x = fo w a b fun i j => yK w i j*G (ya w i+ya w j) (pt (yM w i j)) x := by
    simp only [ob,lc_eq,tri,fo]; refine sum_congr rfl fun i s => sum_congr rfl fun j t => ?_
    --> i : ℕ;  s : i ∈ range nb;  j : ℕ;  t : j ∈ range (i + 1)
    --> ⊢ hf i j * (yC w a i * (yg w i) x * (yC w b j * (yg w j) x) + yC w b i * (yg w i) x * (yC w a j * (yg w j) x)) = (yC w a i * yC w b j + yC w b i * yC w a j) * hf i j * (yK w i j * …)
    have : yK w i j*G (ya w i+ya w j) (pt (yM w i j)) x = yg w i x*yg w j x := by
      rw [yg,yg,gs_eq (l s t),gs_eq (yap H hw (mem_range.1 s)),G_mul (p s t)]; simp only [G,pt_d]; /-> ⊢ yK w i j * rexp (-(ya w i + ya w j) * ‖x - pt (yM w i j)‖ ^ 2) = rexp (-(ya w i * ya w j / (ya w i + ya w j)) * ds (yp w j 0 - yp w i 0) (yp w j 1 - yp w i 1) (yp w j 2 - yp w i 2)) * rexp (-(ya w i + ya w j) * ‖x - ctr (ya w i) (pt (yp w i)) (ya w j) (pt (yp w j))‖ ^ 2) -/ rfl
    rw [this]; /-> ⊢ … = … * ((yg w i) x * (yg w j) x) -/ ring
  refine (HI.sum _ fun i s => HI.sum _ fun j t => (HI.sum _ fun k u => HI.sum _ fun l v => (((G_eri (p s t) (p u v) (pt (yM w i j)) (pt (yM w k l))).mul (yK w i j*yK w k l)).cg (w := E0 w i j k l) (fun _ => rfl) (by simp only [E0,ye,cou,pt_d,boys_eq,vl_eq])).mul ((yC w c k*yC w d l+yC w d k*yC w c l)*hf k l)).mul ((yC w a i*yC w b j+yC w b i*yC w a j)*hf i j)).cg (fun y => ?_) rfl
  --> y : Space × Space
  --> ⊢ … = ∑ i ∈ range nb, ∑ i_1 ∈ range (i + 1), (yC w a i * yC w b i_1 + yC w b i * yC w a i_1) * hf i i_1 * ∑ i_2 ∈ range nb, ∑ i_3 ∈ range (i_2 + 1), (yC w c i_2 * yC w d i_3 + yC w d i_2 * yC w c i_3) * hf i_2 i_3 * (yK w i i_1 * yK w i_2 i_3 * (G (ya w i + ya w i_1) (pt (yM w i i_1)) y.1 * G (ya w i_2 + ya w i_3) (pt (yM w i_2 i_3)) y.2 / ‖y.2 - y.1‖))
  rw [e a b,fo]; simp only [sum_mul]; sc
  --> a✝¹ : x✝¹ ∈ range nb;  a✝ : x✝ ∈ range (x✝¹ + 1)  ⊢ (long)
  rw [e,fo]; simp only [sum_div,mul_sum]; sc; /-> a✝³ : x✝³ ∈ range nb;  a✝² : x✝² ∈ range (x✝³ + 1)  ⊢ (long) -/ ring
lemma ee_I : HI volume (fun x : Cf => od (fun i j => 1/‖x j-x i‖)*Ps w x^2) (cH*(2*yW w)) := by
  refine (S2_I w fun p q => HI.sum univ fun i _ => HI.sum (univ.erase i) fun j h => pr2 (fun k => ip_I (ob w (p k)) (ob w (q k))) (ne_of_mem_erase h) (E4_I H hw (p i) (q i) (p j) (q j))).cg (fun x => ?_) ?_
  --> x : Cf
  --> ⊢ … = S2 w fun p q => ∑ i, ∑ i_1 ∈ univ.erase i, (ob w (p i)) (x i, x i_1).1 * (ob w (q i)) (x i, x i_1).1 * ((ob w (p i_1)) (x i, x i_1).2 * (ob w (q i_1)) (x i, x i_1).2 / ‖(x i, x i_1).2 - (x i, x i_1).1‖) * ∏ k ∈ (univ.erase i).erase i_1, (ob w (p k)) (x k) * (ob w (q k)) (x k)
  · rw [Ps,S1_sq]; refine congrArg _ (funext₂ fun p q => ?_)
    --> p q : Ix
    --> ⊢ (od fun i j => 1 / ‖x j - x i‖) * ((∏ i, (ob w (p i)) (x i)) * ∏ i, (ob w (q i)) (x i)) = …
    simp only [od,sum_mul,← prod_mul_distrib]; refine sum_congr rfl fun i a => sum_congr rfl fun j b => ?_
    --> i : Fin 9;  a : i ∈ univ;  j : Fin 9;  b : j ∈ univ.erase i
    --> ⊢ 1 / ‖x j - x i‖ * ∏ x_1, (ob w (p x_1)) (x x_1) * (ob w (q x_1)) (x x_1) = (ob w (p i)) (x i) * (ob w (q i)) (x i) * ((ob w (p j)) (x j) * (ob w (q j)) (x j) / ‖x j - x i‖) * ∏ k ∈ (univ.erase i).erase j, …
    rw [← mul_prod_erase _ _ a,← mul_prod_erase _ _ b]; /-> ⊢ 1 / ‖x j - x i‖ * (… * (… * ∏ x_1 ∈ (univ.erase i).erase j, (ob w (p x_1)) (x x_1) * (ob w (q x_1)) (x x_1))) = (ob w (p i)) (x i) * (ob w (q i)) (x i) * ((ob w (p j)) (x j) * (ob w (q j)) (x j) / ‖x j - x i‖) * … -/ ring
  --> ⊢ cH * (2 * yW w) = S2 w fun p q => ∑ i, ∑ i_1 ∈ univ.erase i, E4 w (p i) (q i) (p i_1) (q i_1) * ∏ k ∈ (univ.erase i).erase i_1, (ip (ob w (p k))) (ob w (q k))
  have sy (a b c d) : E4 w a b c d = E4 w c d a b := by
    rw [← (E4_I H hw a b c d).2,← (E4_I H hw c d a b).2,Measure.volume_eq_prod,← integral_prod_swap]
    --> ⊢ ∫ (z : Space × Space), (ob w a) z.swap.1 * (ob w b) z.swap.1 * ((ob w c) z.swap.2 * (ob w d) z.swap.2 / ‖z.swap.2 - z.swap.1‖) ∂volume.prod volume = ∫ (x : Space × Space), (fun y => (ob w c) y.1 * (ob w d) y.1 * ((ob w a) y.2 * (ob w b) y.2 / ‖y.2 - y.1‖)) x ∂volume.prod volume
    congr 1; ext y; simp only [Prod.swap,norm_sub_rev y.1]; /-> y : Space × Space  ⊢ (ob w a) y.2 * (ob w b) y.2 * ((ob w c) y.1 * (ob w d) y.1 / ‖y.2 - y.1‖) = … -/ ring
  rw [S2_inv]
  swap
  --> ⊢ ∀ (σ : Pm) (p q : Fin 9 → ℕ), ∑ i, ∑ i_1 ∈ univ.erase i, E4 w ((p ∘ ⇑σ) i) ((q ∘ ⇑σ) i) ((p ∘ ⇑σ) i_1) ((q ∘ ⇑σ) i_1) * ∏ k ∈ (univ.erase i).erase i_1, (ip (ob w ((p ∘ ⇑σ) k))) (ob w ((q ∘ ⇑σ) k)) = …
  · exact fun σ p q => Fintype.sum_equiv σ _ _ fun i => sum_equiv σ (by simp) fun j _ => congrArg₂ _ rfl (prod_equiv σ (by simp) (by simp))
  --> ⊢ cH * (2 * yW w) = cH * ∑ d ∈ range nd, ∑ e ∈ range nd, yd w d * yd w e * ∑ τ, sg τ * ∑ i, ∑ i_1 ∈ univ.erase i, E4 w ((fun i => oo d ↑i) i) (ix e τ i) ((fun i => oo d ↑i) i_1) (ix e τ i_1) * ∏ k ∈ (univ.erase i).erase i_1, (ip (ob w ((fun i => oo d ↑i) k))) (ob w (ix e τ k))
  refine congrArg _ ?_
  --> ⊢ 2 * yW w = …
  have r (i : Fin 9) (f : ℕ → ℝ) : ∑ j ∈ range i, f j = ∑ j ∈ Iio i, f j := by
    rw [← Nat.Iio_eq_range,← Fin.map_valEmbedding_Iio,sum_map]; /-> ⊢ ∑ x < i, f (Fin.valEmbedding x) = ∑ j < i, f ↑j -/ rfl
  rw [yW_eq,Finset.sum_range]; simp only [r]; rw [← od_lt]
  swap
  · intro i j; sc
    --> i j : Fin 9;  a✝¹ : x✝¹ ∈ range nd;  a✝ : x✝ ∈ range nd
    --> ⊢ (yd w x✝¹ * yd w x✝ * if same x✝¹ x✝ ↑i ↑j = 1 then E4 w (oo x✝¹ ↑i) (oo x✝ ↑i) (oo x✝¹ ↑j) (oo x✝ ↑j) - if ↑i / 5 = ↑j / 5 then E4 w (oo x✝¹ ↑i) (oo x✝ ↑j) (oo x✝¹ ↑j) (oo x✝ ↑i) else 0 else 0) = yd w x✝¹ * yd w x✝ * if same x✝¹ x✝ ↑j ↑i = 1 then E4 w (oo x✝¹ ↑j) (oo x✝ ↑j) (oo x✝¹ ↑i) (oo x✝ ↑i) - if ↑j / 5 = ↑i / 5 then E4 w (oo x✝¹ ↑j) (oo x✝ ↑i) (oo x✝¹ ↑i) (oo x✝ ↑j) else 0 else 0
    refine congrArg _ (if_congr ?_ (congrArg₂ _ (sy _ _ _ _) (if_congr eq_comm (sy _ _ _ _) rfl)) rfl)
    --> ⊢ same x✝¹ x✝ ↑i ↑j = 1 ↔ same x✝¹ x✝ ↑j ↑i = 1
    simp only [same_eq]; /-> ⊢ (∀ (k : Fin 9), k ≠ j → k ≠ i → oo x✝¹ ↑k = oo x✝ ↑k) ↔ ∀ (k : Fin 9), k ≠ i → k ≠ j → oo x✝¹ ↑k = oo x✝ ↑k -/ exact forall_congr' fun _ => imp.swap
  have c {ι : Type} (s : Finset ι) (f : Fin 9 → Fin 9 → ι → ℝ) : od (fun i j => ∑ k ∈ s, f i j k) = ∑ k ∈ s, od fun i j => f i j k := by
    simp only [od]; rw [sum_comm (s := s)]; sc; /-> x✝ : Fin 9;  a✝ : x✝ ∈ univ  ⊢ ∑ x ∈ univ.erase x✝, ∑ k ∈ s, f x✝ x k = ∑ x ∈ s, ∑ x_1 ∈ univ.erase x✝, f x✝ x_1 x -/ exact sum_comm
  simp only [c]; refine sum_congr rfl fun d a => sum_congr rfl fun e b => ?_
  --> d : ℕ;  a : d ∈ range nd;  e : ℕ;  b : e ∈ range nd
  --> ⊢ (od fun i j => yd w d * yd w e * if same d e ↑i ↑j = 1 then E4 w (oo d ↑i) (oo e ↑i) (oo d ↑j) (oo e ↑j) - if ↑i / 5 = ↑j / 5 then E4 w (oo d ↑i) (oo e ↑j) (oo d ↑j) (oo e ↑i) else 0 else 0) = yd w d * yd w e * ∑ x, sg x * ∑ x_1, ∑ x_2 ∈ univ.erase x_1, E4 w (oo d ↑x_1) (ix e x x_1) (oo d ↑x_2) (ix e x x_2) * ∏ x_3 ∈ (univ.erase x_1).erase x_2, (ip (ob w (oo d ↑x_3))) (ob w (ix e x x_3))
  simp only [od,← mul_sum]; refine congrArg _ ?_
  --> ⊢ (∑ i, ∑ i_1 ∈ univ.erase i, if same d e ↑i ↑i_1 = 1 then E4 w (oo d ↑i) (oo e ↑i) (oo d ↑i_1) (oo e ↑i_1) - if ↑i / 5 = ↑i_1 / 5 then E4 w (oo d ↑i) (oo e ↑i_1) (oo d ↑i_1) (oo e ↑i) else 0 else 0) = …
  simp only [mul_sum,orth' H hw a b]; refine Eq.trans ?_ (c _ _)
  --> ⊢ … = od fun i j => ∑ k, sg k * (E4 w (oo d ↑i) (ix e k i) (oo d ↑j) (ix e k j) * ∏ x ∈ (univ.erase i).erase j, if oo d ↑x = ix e k x then 1 else 0)
  refine sum_congr rfl fun i _ => sum_congr rfl fun j h => Eq.trans ?_ (slater H (mem_range.1 a) (mem_range.1 b) i j fun x y => E4 w (oo d i) x (oo d j) y).symm
  --> i : Fin 9;  x✝ : i ∈ univ;  j : Fin 9;  h : j ∈ univ.erase i
  --> ⊢ (if same d e ↑i ↑j = 1 then E4 w (oo d ↑i) (oo e ↑i) (oo d ↑j) (oo e ↑j) - if ↑i / 5 = ↑j / 5 then E4 w (oo d ↑i) (oo e ↑j) (oo d ↑j) (oo e ↑i) else 0 else 0) = if same d e ↑i ↑j = 1 then E4 w (oo d ↑i) (oo e ↑i) (oo d ↑j) (oo e ↑j) - if i ≠ j ∧ ↑i / 5 = ↑j / 5 then E4 w (oo d ↑i) (oo e ↑j) (oo d ↑j) (oo e ↑i) else 0 else 0
  simp [(ne_of_mem_erase h).symm]
lemma yA_le {Z z h} (l : |Z-z| ≤ h) : yA w z h ≤ tr w (nuc (zz Z))/yN w := by
  refine div_le_div_of_nonneg_right (sum_le_sum fun i a => sum_le_sum fun j b => ?_) ((fact% H 17) w hw).2.2.1.le
  --> i : ℕ;  a : i ∈ range nb;  j : ℕ;  b : j ∈ range nb
  --> ⊢ att (yP w i j * yK w i j * (2 * π / (ya w i + ya w j))) (ya w i + ya w j) (yM w i j 0) (yM w i j 1) (z - yM w i j 2) h ≤ yP w i j * ((nuc (zz Z)) (yg w i)) (yg w j)
  have p := yap H hw (mem_range.1 a)
  --> p : 0 < ya w i
  have q := yap H hw (mem_range.1 b)
  --> q : 0 < ya w j
  refine (att_le _ _ _ (Z := Z-yM w i j 2) (by positivity) (by simpa)).trans_eq ?_
  --> ⊢ yP w i j * yK w i j * (2 * π / (ya w i + ya w j)) * F0 ((ya w i + ya w j) * ds (yM w i j 0) (yM w i j 1) (Z - yM w i j 2)) = …
  have : ‖zz Z-ctr (ya w i) (pt (yp w i)) (ya w j) (pt (yp w j))‖^2 = ds (yM w i j 0) (yM w i j 1) (Z-yM w i j 2) := by rw [ctr_pt,nsq]; /-> ⊢ (zz Z - pt fun c => (ya w i * yp w i c + ya w j * yp w j c) / (ya w i + ya w j)).ofLp 0 ^ 2 + (zz Z - pt fun c => (ya w i * yp w i c + ya w j * yp w j c) / (ya w i + ya w j)).ofLp 1 ^ 2 + (zz Z - pt fun c => (ya w i * yp w i c + ya w j * yp w j c) / (ya w i + ya w j)).ofLp 2 ^ 2 = … -/ simp [zz,pt,ds,yM,sq]
  rw [yg,yg,nuc_gs p q,cou,this,G,pt_d,yK,yD]; /-> ⊢ yP w i j * rexp (-(ya w i * ya w j / (ya w i + ya w j)) * ds (yp w j 0 - yp w i 0) (yp w j 1 - yp w i 1) (yp w j 2 - yp w i 2)) * (2 * π / (ya w i + ya w j)) * … = yP w i j * (rexp (-(ya w i * ya w j / (ya w i + ya w j)) * ds (yp w j 0 - yp w i 0) (yp w j 1 - yp w i 1) (yp w j 2 - yp w i 2)) * (2 * π / (ya w i + ya w j) * F0 ((ya w i + ya w j) * ds (yM w i j 0) (yM w i j 1) (Z - yM w i j 2)))) -/ ring
lemma trial {a b h} (l : a ≤ h) (u : h ≤ b) : ∃ V, Tr (yT w) V (zz 0) (zz h) (zz 1) ∧ V+16 ≤ yB w-yA w ((a+b)/2) ((b-a)/2) := by
  have p := ((fact% H 17) w hw).2.2.1
  --> p : 0 < yN w
  have n (z) := O1_I (w := w) (nuc_I (zz z))
  --> n : ∀ (z : ℝ), HI volume (fun x => (∑ i, 1 / ‖x i - zz z‖) * Ps w x ^ 2) (S2 w (O1 w (nuc (zz z))))
  refine ⟨yW w/yN w-4*(tr w (nuc (zz 0))/yN w)-tr w (nuc (zz h))/yN w-4*(tr w (nuc (zz 1))/yN w),⟨Ps w,_,mul_pos cH_pos p,?_,?_,N_I H hw,T_I H hw,(((ee_I H hw).mul (1/2)).sub ((((n 0).mul 4).add (n h)).add ((n 1).mul 4))).cg (fun x => by rw [cou_eq]; ring) (by simp only [O1_tr H hw]; field_simp; ring)⟩,?_⟩
  --> ⊢ ContDiff ℝ (↑⊤) (Ps w)
  · unfold Ps S1; apply ContDiff.sum; intro d _; apply ContDiff.sum; intro s _; apply contDiff_const.mul; apply contDiff_prod; intro i _; /-> d : ℕ;  a✝² : d ∈ range nd;  s : ↥HH;  a✝¹ : s ∈ univ;  i : Fin 9;  a✝ : i ∈ univ  ⊢ ContDiff ℝ ↑⊤ fun y => (ob w (ix d s i)) (y i) -/ exact ((ob w (ix d s i)).smooth ⊤).comp (contDiff_apply ℝ Space i)
  --> ⊢ Pauli 5 (Ps w)
  · intro i j n s x
    --> i j : Fin 9;  n : i ≠ j;  s : ↑i < 5 ↔ ↑j < 5;  x : Fin 9 → Space
    --> ⊢ Ps w (x ∘ ⇑(Equiv.swap i j)) = -Ps w x
    let τ : HH := ⟨Equiv.swap i j,sw_mem (by omega)⟩
    simp only [Ps,S1,← sum_neg_distrib]; refine sum_congr rfl fun d _ => Fintype.sum_equiv (Equiv.mulRight τ) _ _ fun σ => ?_
    --> d : ℕ;  x✝ : d ∈ range nd;  σ : ↥HH
    --> ⊢ yd w d * sg σ * ∏ i_1, (ob w (ix d σ i_1)) ((x ∘ ⇑(Equiv.swap i j)) i_1) = -(yd w d * sg ((Equiv.mulRight τ) σ) * ∏ i, (ob w (ix d ((Equiv.mulRight τ) σ) i)) (x i))
    have : ∏ k, ob w (ix d σ k) ((x ∘ Equiv.swap i j) k) = ∏ k, ob w (ix d (σ*τ) k) (x k) := Fintype.prod_equiv (Equiv.swap i j) _ _ (by simp [ix,τ])
    rw [this]; /-> ⊢ yd w d * sg σ * ∏ k, (ob w (ix d (σ * τ) k)) (x k) = … -/ simp [sg_mul,show sg τ = -1 by simp [sg,τ,n]]
  --> ⊢ yW w / yN w - 4 * (tr w (nuc (zz 0)) / yN w) - tr w (nuc (zz h)) / yN w - 4 * (tr w (nuc (zz 1)) / yN w) + 16 ≤ …
  · have z (z) := yA_le H hw (Z := z) (z := z) (h := 0) (by simp)
    --> z : ∀ (z : ℝ), yA w z 0 ≤ tr w (nuc (zz z)) / yN w
    rw [yB]; /-> ⊢ … ≤ yW w / yN w - 4 * yA w 0 0 - 4 * yA w 1 0 + 16 - yA w ((a + b) / 2) ((b - a) / 2) -/ linarith [z 0,z 1,yA_le H hw (Z := h) (z := (a+b)/2) (h := (b-a)/2) (abs_le.2 ⟨by linarith,by linarith⟩)]
end
lemma Tr.geo {T V h L} (t : Tr T V (zz 0) (zz h) (zz 1)) (p : 0 < L) (a : 0 < h) (b : 0 < 1-h) : max (energyAt (L*h,L*(1-h))) (energyAt (L*(1-h),L*h)) ≤ T/L^2+(V+16+4/h+4/(1-h))/L := by
  have z (s a t : ℝ) : s • zz a+zz t = zz (s*a+t) := by ext k; /-> k : Fin 3  ⊢ (s • zz a + zz t).ofLp k = (zz (s * a + t)).ofLp k -/ fin_cases k <;> simp [zz]
  have d (a b) : ‖zz a-zz b‖ = |b-a| := by rw [← sq_eq_sq₀ (norm_nonneg _) (abs_nonneg _),nsq]; simp [zz]; /-> ⊢ (a - b) ^ 2 = (b - a) ^ 2 -/ ring
  have e {T V x y} (p : 0 < x) (q : 0 < y) (t : Tr T V (zz (-x)) (zz 0) (zz y)) : energyAt (x,y) ≤ T+V+(4/x+4*4/(y+x)+4/y) := t.le.2.trans_eq (by simp [nuclearRepulsion,d,abs_of_pos p,abs_of_pos q,abs_of_pos (add_pos q p)])
  refine max_le ((e (by positivity) (by positivity) (Tr.aff (T := T) (V := V) (s := 1/L) (zz h) (by positivity) ?_)).trans_eq ?_) ((e (by positivity) (by positivity) (Tr.aff (T := T) (V := V) (s := -(1/L)) (zz h) (by simp [p.ne']) ?_)).trans_eq ?_)
  --> ⊢ Tr T V ((1 / L) • zz (-(L * h)) + zz h) ((1 / L) • zz 0 + zz h) ((1 / L) • zz (L * (1 - h)) + zz h)
  · simp only [z]; /-> ⊢ Tr T V (zz (1 / L * -(L * h) + h)) (zz (1 / L * 0 + h)) (zz (1 / L * (L * (1 - h)) + h)) -/ convert t using 2 <;> field_simp <;> ring
  --> ⊢ (1 / L) ^ 2 * T + |1 / L| * V + (4 / (L * h) + 4 * 4 / (L * (1 - h) + L * h) + 4 / (L * (1 - h))) = …
  · rw [abs_of_pos (by positivity),show L*(1-h)+L*h=L by ring]; field_simp; /-> ⊢ (T + L * V) * h * (1 - h) + L * 4 * ((1 + 4 * h) * (1 - h) + h) = T * h * (1 - h) + L * ((1 - h) * (h * (V + 16) + 4) + 4 * h) -/ ring
  --> ⊢ Tr T V (-(1 / L) • zz (-(L * (1 - h))) + zz h) (-(1 / L) • zz 0 + zz h) (-(1 / L) • zz (L * h) + zz h)
  · have : Tr T V (zz 1) (zz h) (zz 0) := by
      obtain ⟨F,N,p,sm,pa,n,k,v⟩ := t
      --> F : Cf → ℝ;  N : ℝ;  p : 0 < N;  sm : ContDiff ℝ (↑⊤) F;  pa : Pauli 5 F
      --> n : HI volume (fun x => F x ^ 2) N;  k : HI volume (kinetic (fun x => 1) F) (T * N)
      --> v : HI volume (fun x => coulomb (n3 (zz 0) (zz h) (zz 1)) x * F x ^ 2) (V * N)
      exact ⟨F,N,p,sm,pa,n,k,v.cg (fun x => by simp only [cou_eq]; ring) rfl⟩
    simp only [z]; /-> ⊢ Tr T V (zz (-(1 / L) * -(L * (1 - h)) + h)) (zz (-(1 / L) * 0 + h)) (zz (-(1 / L) * (L * h) + h)) -/ convert this using 2 <;> field_simp <;> ring
  --> ⊢ (-(1 / L)) ^ 2 * T + |(-(1 / L))| * V + (4 / (L * (1 - h)) + 4 * 4 / (L * h + L * (1 - h)) + 4 / (L * h)) = …
  · rw [abs_neg,abs_of_pos (by positivity),show L*h+L*(1-h)=L by ring]; field_simp; /-> ⊢ (T + L * V) * h * (1 - h) + L * 4 * (h * (1 + 4 * (1 - h)) + (1 - h)) = T * h * (1 - h) + L * ((1 - h) * (h * (V + 16) + 4) + 4 * h) -/ ring
def DD : Set (ℝ × ℝ) := {x ∈ {r | 0 < r.1 ∧ 0 < r.2} | energyAt x ≤ UPPER}
lemma inD (H : Facts) {w L h} (hw : w < nv) (l : L ∈ Set.Icc (yL (w+1)) (yL w)) (k : h ∈ Set.Icc (yh w) (yh (w+1))) : (L*h,L*(1-h)) ∈ DD ∧ (L*(1-h),L*h) ∈ DD := by
  obtain ⟨-,-,-,t0,l0,-,h0,h1,h2⟩ := (fact% H 17) w hw
  --> t0 : 0 ≤ yT w;  l0 : 0 < yL (w + 1);  h0 : 0 < yh w;  h1 : yh w < yh (w + 1);  h2 : yh (w + 1) < 1
  obtain ⟨-,n0,-,-,-,E⟩ := fact% H 18
  --> n0 : 0 < nh
  --> E : ∀ w < nv, ∀ i < nh, yE w (yh w + (yh (w + 1) - yh w) / ↑nh * ↑i) (yh w + (yh (w + 1) - yh w) / ↑nh * ↑(i + 1)) ≤ UPPER
  have s0 : 0 < (yh (w+1)-yh w)/nh := div_pos (by linarith) (by positivity)
  have en : yh w+(yh (w+1)-yh w)/nh*nh = yh (w+1) := by field_simp; /-> ⊢ yh w + (yh (w + 1) - yh w) = yh (w + 1) -/ ring
  obtain ⟨a,b,a0,b1,p,q,E⟩ : ∃ a b, 0 < a ∧ b ≤ yh (w+1) ∧ a ≤ h ∧ h ≤ b ∧ yE w a b ≤ UPPER := by
    obtain ⟨i,hi,p,q⟩ := cell (fun i => yh w+(yh (w+1)-yh w)/nh*i) (r := h) (by simpa using k.1) (nh-1)
    --> i : ℕ;  hi : i < nh - 1 + 1;  p : yh w + (yh (w + 1) - yh w) / ↑nh * ↑i ≤ h
    --> q : nh - 1 - i ≠ 0 → h ≤ yh w + (yh (w + 1) - yh w) / ↑nh * ↑(i + 1)
    refine ⟨_,_,?_,?_,p,?_,E w hw i (by omega)⟩
    --> ⊢ 0 < yh w + (yh (w + 1) - yh w) / ↑nh * ↑i
    · positivity
    --> ⊢ yh w + (yh (w + 1) - yh w) / ↑nh * ↑(i + 1) ≤ yh (w + 1)
    · refine le_trans ?_ en.le; gcongr; /-> ⊢ i + 1 ≤ nh -/ omega
    --> ⊢ h ≤ yh w + (yh (w + 1) - yh w) / ↑nh * ↑(i + 1)
    · by_cases z : i+1=nh
      --> z : i + 1 = nh
      · rw [z,en]; /-> ⊢ h ≤ yh (w + 1) -/ exact k.2
      --> z : ¬i + 1 = nh
      · exact q (by omega)
  obtain ⟨V,t,v⟩ := trial H hw p q
  --> V : ℝ;  t : Tr (yT w) V (zz 0) (zz h) (zz 1);  v : V + 16 ≤ yB w - yA w ((a + b) / 2) ((b - a) / 2)
  have L0 := l0.trans_le l.1
  --> L0 : 0 < L
  have x : 0 < h := by linarith
  have y : 0 < 1-h := by linarith
  have b0 : 0 < 1-b := by linarith
  have g : _ ≤ UPPER := (t.geo L0 x y).trans <| by
    --> ⊢ yT w / L ^ 2 + (V + 16 + 4 / h + 4 / (1 - h)) / L ≤ UPPER
    trans yT w/L^2+(yB w-yA w ((a+b)/2) ((b-a)/2)+4/a+4/(1-b))/L
    --> ⊢ … ≤ yT w / L ^ 2 + (yB w - yA w ((a + b) / 2) ((b - a) / 2) + 4 / a + 4 / (1 - b)) / L
    · gcongr ?_+(?_+?_+?_)/_ <;> gcongr
    --> ⊢ yT w / L ^ 2 + (yB w - yA w ((a + b) / 2) ((b - a) / 2) + 4 / a + 4 / (1 - b)) / L ≤ UPPER
    simp only [yE,max_le_iff] at E
    --> E : yT w / yL w ^ 2 + (yB w - yA w ((a + b) / 2) ((b - a) / 2) + 4 / a + 4 / (1 - b)) / yL w ≤ UPPER ∧ yT w / yL (w + 1) ^ 2 + (yB w - yA w ((a + b) / 2) ((b - a) / 2) + 4 / a + 4 / (1 - b)) / yL (w + 1) ≤ UPPER
    generalize yB w-yA w ((a+b)/2) ((b-a)/2)+4/a+4/(1-b) = v at E
    --> v : ℝ;  E : yT w / yL w ^ 2 + v / yL w ≤ UPPER ∧ yT w / yL (w + 1) ^ 2 + v / yL (w + 1) ≤ UPPER
    --> ⊢ yT w / L ^ 2 + v / L ≤ UPPER
    have i1 := inv_anti₀ l0 l.1
    --> i1 : L⁻¹ ≤ (yL (w + 1))⁻¹
    have i2 := inv_anti₀ L0 l.2
    --> i2 : (yL w)⁻¹ ≤ L⁻¹
    simp only [div_eq_mul_inv,← inv_pow] at E ⊢
    --> E : yT w * (yL w)⁻¹ ^ 2 + v * (yL w)⁻¹ ≤ UPPER ∧ yT w * (yL (w + 1))⁻¹ ^ 2 + v * (yL (w + 1))⁻¹ ≤ UPPER
    --> ⊢ yT w * L⁻¹ ^ 2 + v * L⁻¹ ≤ UPPER
    rcases le_total 0 (2*yT w*L⁻¹+v) with s|s
    --> s : 0 ≤ 2 * yT w * L⁻¹ + v
    · nlinarith only [E.2,s,i1,mul_nonneg t0 (sq_nonneg (L⁻¹-(yL (w+1))⁻¹))]
    --> s : 2 * yT w * L⁻¹ + v ≤ 0
    · nlinarith only [E.1,s,i2,mul_nonneg t0 (sq_nonneg (L⁻¹-(yL w)⁻¹))]
  --> g : max (energyAt (L * h, L * (1 - h))) (energyAt (L * (1 - h), L * h)) ≤ UPPER
  exact ⟨⟨⟨mul_pos L0 x,mul_pos L0 y⟩,(max_le_iff.1 g).1⟩,⟨mul_pos L0 y,mul_pos L0 x⟩,(max_le_iff.1 g).2⟩
lemma joined (H : Facts) : JoinedIn DD (2.5,5.5) (5.5,2.5) := by
  obtain ⟨n0,-,a,b,c,-⟩ := fact% H 18
  --> n0 : 0 < nv;  a : yL 0 = 8;  b : 16 * yh 0 = 5;  c : 2 * yh nv = 1
  have J (f : ℝ × ℝ → ℝ × ℝ) (cf : Continuous f) (h : ∀ w < nv, ∀ x ∈ Set.Icc (yL (w+1)) (yL w) ×ˢ Set.Icc (yh w) (yh (w+1)), f x ∈ DD) : JoinedIn DD (f (yL 0,yh 0)) (f (yL nv,yh nv)) := by
    have s (w) (hw : w < nv) : JoinedIn DD (f (yL w,yh w)) (f (yL (w+1),yh (w+1))) := by
      obtain ⟨-,-,-,-,-,p,-,q,-⟩ := (fact% H 17) w hw
      --> p : yL (w + 1) ≤ yL w;  q : yh w < yh (w + 1)
      exact ((JoinedIn.of_segment_subset (((convex_Icc _ _).prod (convex_Icc _ _)).segment_subset (by simp [p,q.le]) (by simp [p,q.le]))).map cf).mono (Set.image_subset_iff.2 (h w hw))
    have this (n) (l : 1 ≤ n) : n ≤ nv → JoinedIn DD (f (yL 0,yh 0)) (f (yL n,yh n)) := by
      induction n,l using Nat.le_induction with
      --> ⊢ 1 ≤ nv → JoinedIn DD (f (yL 0, yh 0)) (f (yL 1, yh 1))
      | base => exact s 0
      --> ih : n ≤ nv → JoinedIn DD (f (yL 0, yh 0)) (f (yL n, yh n))
      --> ⊢ n + 1 ≤ nv → JoinedIn DD (f (yL 0, yh 0)) (f (yL (n + 1), yh (n + 1)))
      | succ n _ ih => exact fun h => (ih (by omega)).trans (s n h)
    exact this nv n0 le_rfl
  have p := J (fun x => (x.1*x.2,x.1*(1-x.2))) (by fun_prop) fun w h x m => (inD H h m.1 m.2).1
  --> p : JoinedIn DD ((yL 0, yh 0).1 * (yL 0, yh 0).2, (yL 0, yh 0).1 * (1 - (yL 0, yh 0).2)) ((yL nv, yh nv).1 * (yL nv, yh nv).2, (yL nv, yh nv).1 * (1 - (yL nv, yh nv).2))
  have q := J (fun x => (x.1*(1-x.2),x.1*x.2)) (by fun_prop) fun w h x m => (inD H h m.1 m.2).2
  --> q : JoinedIn DD ((yL 0, yh 0).1 * (1 - (yL 0, yh 0).2), (yL 0, yh 0).1 * (yL 0, yh 0).2) ((yL nv, yh nv).1 * (1 - (yL nv, yh nv).2), (yL nv, yh nv).1 * (yL nv, yh nv).2)
  rw [a,show yh 0=5/16 by linarith,show yh nv=1/2 by linarith] at p q
  --> p : JoinedIn DD ((8, 5 / 16).1 * (8, 5 / 16).2, (8, 5 / 16).1 * (1 - (8, 5 / 16).2)) ((yL nv, 1 / 2).1 * (yL nv, 1 / 2).2, (yL nv, 1 / 2).1 * (1 - (yL nv, 1 / 2).2))
  --> q : JoinedIn DD ((8, 5 / 16).1 * (1 - (8, 5 / 16).2), (8, 5 / 16).1 * (8, 5 / 16).2) ((yL nv, 1 / 2).1 * (1 - (yL nv, 1 / 2).2), (yL nv, 1 / 2).1 * (yL nv, 1 / 2).2)
  norm_num at p q ⊢; /-> p : JoinedIn DD (5 / 2, 11 / 2) (yL nv * (1 / 2), yL nv * (1 / 2));  q : JoinedIn DD (11 / 2, 5 / 2) (yL nv * (1 / 2), yL nv * (1 / 2))  ⊢ JoinedIn DD (5 / 2, 11 / 2) (11 / 2, 5 / 2) -/ exact p.trans q.symm
lemma final (H : Facts) : LOWER ≤ quantity ∧ quantity ≤ UPPER := by
  obtain ⟨V,t,-⟩ := trial H (fact% H 18).1 (le_refl 0) le_rfl
  --> V : ℝ;  t : Tr (yT 0) V (zz 0) (zz 0) (zz 1)
  obtain ⟨F,o⟩ := t.le.1
  --> F : Cf → ℝ;  o : Ok F
  have l : LOWER ≤ energyAt (2.5,5.5) := by
    refine le_csInf ⟨_,F,⟨o.1,o.2,o.3,o.4⟩,rfl⟩ ?_
    --> ⊢ ∀ b ∈ (molecule 9 5 [(4, !₂[0, 0, -(2.5, 5.5).1]), (1, !₂[0, 0, 0]), (4, !₂[0, 0, (2.5, 5.5).2])]).energy '' {ψ | (molecule 9 5 [(4, !₂[0, 0, -(2.5, 5.5).1]), (1, !₂[0, 0, 0]), (4, !₂[0, 0, (2.5, 5.5).2])]).IsState ψ}, LOWER ≤ b
    rintro _ ⟨F,⟨a,b,c,d⟩,rfl⟩
    --> o : Ok F✝;  F : (Fin 9 → Space) → ℝ;  a : ContDiff ℝ (↑⊤) F;  b : HasCompactSupport F
    --> c : (molecule 9 5 [(4, !₂[0, 0, -(2.5, 5.5).1]), (1, !₂[0, 0, 0]), (4, !₂[0, 0, (2.5, 5.5).2])]).Allowed F
    --> d : ∫ (x : Fin 9 → Space), F x ^ 2 = 1
    --> ⊢ LOWER ≤ (molecule 9 5 [(4, !₂[0, 0, -(2.5, 5.5).1]), (1, !₂[0, 0, 0]), (4, !₂[0, 0, (2.5, 5.5).2])]).energy F
    exact Ok.low ⟨a,b,c,d⟩ H
  exact ⟨le_csInf ⟨UPPER,joined H⟩ fun _ h => l.trans (JoinedIn.source_mem h).2,csInf_le ⟨LOWER,fun _ h => l.trans (JoinedIn.source_mem h).2⟩ (joined H)⟩
end Numerics

end

end
theorem main : Facts → Claim (-31.0082) ∧ ¬Claim (-29.66969999) := by
  intro H
  --> H : Facts
  obtain ⟨a,b⟩ := Numerics.final H
  --> a : Numerics.LOWER ≤ quantity;  b : quantity ≤ Numerics.UPPER
  unfold Numerics.LOWER at a
  --> a : -31.0082 ≤ quantity
  unfold Numerics.UPPER at b
  --> b : quantity ≤ -29.6697
  unfold Claim
  --> ⊢ -31.0082 ≤ quantity ∧ ¬-29.66969999 ≤ quantity
  exact ⟨by linarith, by intro h; /-> h : -29.66969999 ≤ quantity  ⊢ False -/ linarith⟩
```
